# BeHO far from a surface: bounds proved in Lean

## Problem

I want rigorous lower and upper bounds on the energy of interaction between a distant surface and the radical BeHO (SMILES [BeH][O]), in hartree. A perfect conductor fills the half-space z ≤ 0, where the wave function vanishes, and the lowest nucleus is at z = 15 bohr. Each charge q has an instantaneous mirror image of charge −q, and the energy includes half of the Coulomb energy between all the charges and all the images. The interaction is the lowest energy with the surface minus that without it. Otherwise the Hamiltonian is the nonrelativistic Coulomb one, with fixed point nuclei, and the energy includes their repulsion. The Lean file below gives their positions in bohr.

## Result

The exact value is between -5.841 and 4.8071.

## The claim in Lean 4

```lean
import Mathlib

open MeasureTheory

abbrev Space := EuclideanSpace ℝ (Fin 3)

/-- `N` quantum particles: their masses, their potential energy, and a condition on their wave function. -/
structure Particles (N : ℕ) where
  mass : Fin N → ℝ
  potential : (Fin N → Space) → ℝ
  Allowed : ((Fin N → Space) → ℝ) → Prop

def Particles.IsState {N : ℕ} (S : Particles N) (ψ : (Fin N → Space) → ℝ) : Prop :=
  ContDiff ℝ (⊤ : ℕ∞) ψ ∧ HasCompactSupport ψ ∧ S.Allowed ψ ∧ ∫ x, ψ x ^ 2 = 1

noncomputable def kinetic {N : ℕ} (mass : Fin N → ℝ) (ψ : (Fin N → Space) → ℝ)
    (x : Fin N → Space) : ℝ :=
  ∑ i, ∑ k, fderiv ℝ ψ x (Pi.single i (EuclideanSpace.single k 1)) ^ 2 / (2 * mass i)

noncomputable def Particles.energy {N : ℕ} (S : Particles N) (ψ : (Fin N → Space) → ℝ) : ℝ :=
  ∫ x, (kinetic S.mass ψ x + S.potential x * ψ x ^ 2)

noncomputable def Particles.groundEnergy {N : ℕ} (S : Particles N) : ℝ :=
  sInf (S.energy '' {ψ | S.IsState ψ})

/-- The Pauli principle for electrons, of which the first `up` have spin up and the rest spin down. -/
def Pauli {N : ℕ} (up : ℕ) (ψ : (Fin N → Space) → ℝ) : Prop :=
  ∀ i j : Fin N, i ≠ j → (i.val < up ↔ j.val < up) → ∀ x, ψ (x ∘ Equiv.swap i j) = -ψ x

/-- The Coulomb energy of electrons at `x`, among nuclei given as (charge, position). -/
noncomputable def coulomb {N : ℕ} (nuclei : List (ℝ × Space)) (x : Fin N → Space) : ℝ :=
  ∑ i, ((∑ j ∈ Finset.Iio i, 1 / ‖x i - x j‖) - (nuclei.map fun n => n.1 / ‖x i - n.2‖).sum)

/-- The Coulomb repulsion of the nuclei, with each pair counted once. -/
noncomputable def nuclearRepulsion : List (ℝ × Space) → ℝ
  | [] => 0
  | n :: rest => (rest.map fun m => n.1 * m.1 / ‖n.2 - m.2‖).sum + nuclearRepulsion rest

/-- `N` electrons, `up` of them with spin up, among fixed nuclei. -/
noncomputable def molecule (N up : ℕ) (nuclei : List (ℝ × Space)) : Particles N where
  mass _ := 1
  potential x := coulomb nuclei x + nuclearRepulsion nuclei
  Allowed := Pauli up

/-- The same particles, with a further condition on their wave function. -/
def Particles.restrict {N : ℕ} (S : Particles N) (P : ((Fin N → Space) → ℝ) → Prop) : Particles N :=
  { S with Allowed := fun ψ => S.Allowed ψ ∧ P ψ }

/-- The same particles, with `V` added to their potential energy. -/
def Particles.perturb {N : ℕ} (S : Particles N) (V : (Fin N → Space) → ℝ) : Particles N :=
  { S with potential := fun x => S.potential x + V x }

/-- The energy levels, by the min-max principle. They are counted from 0, with multiplicity. -/
noncomputable def Particles.level {N : ℕ} (S : Particles N) (k : ℕ) : ℝ :=
  sInf {E | ∃ ψ : Fin (k + 1) → (Fin N → Space) → ℝ, ∀ c : Fin (k + 1) → ℝ, ∑ a, c a ^ 2 = 1 →
    S.IsState (∑ a, c a • ψ a) ∧ S.energy (∑ a, c a • ψ a) ≤ E}

noncomputable def mean {N : ℕ} (f ψ : (Fin N → Space) → ℝ) : ℝ :=
  ∫ x, f x * ψ x ^ 2

/-- The value of `A` in the ground state, or its least value if there are several: the lower limit of
`A ψ` as the energy of `ψ` tends to the lowest. -/
noncomputable def Particles.groundValue {N : ℕ} (S : Particles N) (A : ((Fin N → Space) → ℝ) → ℝ) : ℝ :=
  sSup {a | ∃ ε > 0, ∀ ψ, S.IsState ψ → S.energy ψ ≤ S.groundEnergy + ε → a ≤ A ψ}

/-- The same particles, kept inside `region` by a hard wall. -/
def Particles.confine {N : ℕ} (S : Particles N) (region : Set Space) : Particles N :=
  S.restrict fun ψ => ∀ x, ψ x ≠ 0 → ∀ i, x i ∈ region

/-- The energy of the nuclei, and of electrons at `x`, with their images in a conductor that fills z ≤ 0. -/
noncomputable def imageEnergy {N : ℕ} (nuclei : List (ℝ × Space)) (x : Fin N → Space) : ℝ :=
  let charges : List (ℝ × Space) := nuclei ++ List.ofFn fun i => (-1, x i)
  (charges.map fun a =>
    (charges.map fun b => a.1 * -b.1 / ‖a.2 - !₂[b.2 0, b.2 1, -b.2 2]‖).sum).sum / 2

/-- `molecule` above a surface that its electrons can't enter. The images are `κ` times a conductor's. -/
noncomputable def aboveSurface (κ : ℝ) (N up : ℕ) (nuclei : List (ℝ × Space)) : Particles N :=
  ((molecule N up nuclei).perturb fun x => κ * imageEnergy nuclei x).confine {r | 0 < r 2}

noncomputable def nuclei : List (ℝ × Space) :=
  [(4, !₂[1.533, 0, 15]), (8, !₂[-1.27, 0, 15]), (1, !₂[4.026, 0, 15])]

noncomputable def quantity : ℝ :=
  (aboveSurface 1 13 7 nuclei).groundEnergy - (molecule 13 7 nuclei).groundEnergy

def Claim (bound : ℝ) : Prop :=
  bound ≤ quantity
```

No numerical facts are assumed, so `Facts` below is just `True`.

## Proof

Comments that start with `-->` or `/->` are Lean's own output: what is new in the first goal and its hypotheses before the next tactic, apart from very long entries. In them, … is a subterm that hasn't changed since that goal or hypothesis was last shown.

```lean
set_option maxHeartbeats 1500000
set_option maxRecDepth 8000
noncomputable section
open Finset
abbrev X := Fin 13 → Space
abbrev Sec := Fin 13 → Bool
instance : (volume : Measure X).IsAddHaarMeasure := Measure.pi.isAddHaarMeasure _
def Good (f:X→ℝ) := ∀ g:X→ℝ, Continuous g → HasCompactSupport g → Integrable (fun x=>f x*g x)
lemma gc {f:X→ℝ} (h:Continuous f) : Good f := fun _ a b=>(h.mul a).integrable_of_hasCompactSupport b.mul_left
lemma Good.add {f g} (a:Good f) (b:Good g) : Good fun x=>f x+g x := fun h c d=>by
 --> ⊢ Integrable (fun x => (fun x => f x + g x) x * h x) volume
 simp only [add_mul]; /-> ⊢ Integrable (fun x => f x * h x + g x * h x) volume -/ exact (a h c d).add (b h c d)
lemma Good.sub {f g} (a:Good f) (b:Good g) : Good fun x=>f x-g x := fun h c d=>by
 --> ⊢ Integrable (fun x => (fun x => f x - g x) x * h x) volume
 simp only [sub_mul]; /-> ⊢ Integrable (fun x => f x * h x - g x * h x) volume -/ exact (a h c d).sub (b h c d)
lemma Good.mul {f} (a:Good f) (k:ℝ) : Good fun x=>k*f x := fun h c d=>by
 --> ⊢ Integrable (fun x => (fun x => k * f x) x * h x) volume
 simp only [mul_assoc]; /-> ⊢ Integrable (fun x => k * (f x * h x)) volume -/ exact (a h c d).const_mul k
lemma gs {f:Fin 13→X→ℝ} {s} (a:∀i∈s,Good (f i)) : Good fun x=>∑i∈s,f i x := fun h c d=>by
 --> ⊢ Integrable (fun x => (fun x => ∑ i ∈ s, f i x) x * h x) volume
 simp only [sum_mul]; /-> ⊢ Integrable (fun x => ∑ i ∈ s, f i x * h x) volume -/ exact integrable_finset_sum _ fun i m=>a i m h c d
lemma cov (L:X→ₗ[ℝ]X) (h:Function.Injective L) (T:X) : ∃e:X≃ₜX,(∀x,e x=L x+T) ∧
 Measure.map e volume=ENNReal.ofReal |(LinearMap.det L)⁻¹| • volume := by
 let e:=LinearEquiv.ofInjectiveEndo L h
 refine ⟨e.toContinuousLinearEquiv.toHomeomorph.trans (Homeomorph.addRight T),fun _=>rfl,?_⟩
 --> ⊢ Measure.map (⇑(e.toContinuousLinearEquiv.toHomeomorph.trans (Homeomorph.addRight T))) volume = …
 change Measure.map ((fun x:X=>x + T)∘ L) _=_
 --> ⊢ Measure.map ((fun x => x + T) ∘ ⇑L) volume = ENNReal.ofReal |(LinearMap.det L)⁻¹| • volume
 rw [←Measure.map_map (by fun_prop) L.continuous_of_finiteDimensional.measurable,Measure.map_linearMap_addHaar_eq_smul_addHaar _ (show LinearMap.det L≠0 from e.isUnit_det'.ne_zero),Measure.map_smul,map_add_right_eq_self]
lemma Good.aff {f} (a:Good f) (L:X→ₗ[ℝ]X) (h:Function.Injective L) (T:X) : Good fun x=>f (L x+T) := by
 obtain ⟨e,p,q⟩:=cov L h T
 --> e : X ≃ₜ X;  p : ∀ (x : X), e x = L x + T
 --> q : Measure.map (⇑e) volume = ENNReal.ofReal |(LinearMap.det L)⁻¹| • volume
 intro g c d
 --> g : X → ℝ;  c : Continuous g;  d : HasCompactSupport g
 --> ⊢ Integrable (fun x => (fun x => f (L x + T)) x * g x) volume
 have : Integrable (fun x=>f x*g (e.symm x)) (Measure.map e volume) := by
  rw [q]; /-> ⊢ Integrable (fun x => f x * g (e.symm x)) (ENNReal.ofReal |(LinearMap.det L)⁻¹| • volume) -/ exact (a _ (c.comp e.symm.continuous) (d.comp_homeomorph e.symm)).smul_measure ENNReal.ofReal_ne_top
 simpa [←p,Function.comp_def] using this.comp_measurable e.measurable
lemma g0 (i) : Good fun x=>1/‖x i‖ := by
 have l:LocallyIntegrable (fun x:Space=>1/‖x‖) volume :=
  locallyIntegrable_of_norm_le_rpow (C:=1) (α:=1) (by simp) (by simp) (.of_forall fun x=>by simp [Real.rpow_neg_one]) (Measurable.aestronglyMeasurable (by fun_prop))
 have : LocallyIntegrable (fun x:X=>1/‖x i‖) volume := by
  intro x
  --> x : X  ⊢ IntegrableAtFilter (fun x => 1 / ‖x i‖) (nhds x) volume
  refine ⟨Metric.closedBall x 1,Metric.closedBall_mem_nhds _ one_pos,?_⟩
  --> ⊢ IntegrableOn (fun x => 1 / ‖x i‖) (Metric.closedBall x 1) volume
  rw [IntegrableOn,closedBall_pi _ zero_le_one,volume_pi,Measure.restrict_pi_pi]
  --> ⊢ Integrable (fun x => 1 / ‖x i‖) (Measure.pi fun i => volume.restrict (Metric.closedBall (x i) 1))
  have:∀j,IsFiniteMeasure (volume.restrict (Metric.closedBall (x j) 1)):=fun j=>isFiniteMeasure_restrict.2 measure_closedBall_lt_top.ne
  exact integrable_comp_eval (μ:=fun j=>volume.restrict (Metric.closedBall (x j) 1)) (i:=i) (l.integrableOn_isCompact (isCompact_closedBall _ _))
 exact fun g c d=>this.integrable_smul_right_of_hasCompactSupport c d
lemma g1 (i a) : Good fun x=>1/‖x i-a‖ := by
 simpa [sub_eq_add_neg] using (g0 i).aff .id (fun _ _ h=>h) (fun _=> -a)
lemma g2 (i j) (h:j≠i) : Good fun x=>1/‖x i-x j‖ := by
 have:=(g0 i).aff (.id-(LinearMap.single ℝ (fun _:Fin 13=>Space) i).comp (LinearMap.proj j)) (by
  --> ⊢ Function.Injective ⇑(LinearMap.id - LinearMap.single ℝ (fun x => Space) i ∘ₗ LinearMap.proj j)
  intro x y e
  --> x y : X
  --> e : (LinearMap.id - LinearMap.single ℝ (fun x => Space) i ∘ₗ LinearMap.proj j) x = (LinearMap.id - LinearMap.single ℝ (fun x => Space) i ∘ₗ LinearMap.proj j) y
  --> ⊢ x = y
  have k:x j=y j:=by simpa [h] using congrFun e j
  simpa [k] using e) 0
 --> this : Good fun x => 1 / ‖((LinearMap.id - LinearMap.single ℝ (fun x => Space) i ∘ₗ LinearMap.proj j) x + 0) i‖
 simpa using this
lemma aen : ∀ᵐx:X,∀i j,j≠i→x i≠x j := …  -- left out, as it's much like another proof
def ev (i:Fin 13) (k:Fin 3):X:=Pi.single i (EuclideanSpace.single k 1)
def D (f:X→ℝ) (i k) (x:X):=fderiv ℝ f x (ev i k)
structure Sm (f:X→ℝ):Prop where
 s:ContDiff ℝ (⊤:ℕ∞) f
 k:HasCompactSupport f
lemma Sm.d {f} (h:Sm f):Differentiable ℝ f:=h.s.differentiable (by simp)
lemma Sm.der {f} (h:Sm f) (i k):Sm (D f i k):=⟨(h.s.fderiv_right (by simp)).clm_apply contDiff_const,h.k.fderiv_apply ℝ _⟩
lemma Sm.g {f v} (h:Sm f) (g:Good v):Integrable fun x=>v x*f x^2:=by
 simp only [sq]; /-> ⊢ Integrable (fun x => v x * (f x * f x)) volume -/ exact g _ (h.s.continuous.mul h.s.continuous) h.k.mul_left
lemma Sm.i {f} (h:Sm f):Integrable fun x=>f x^2:=by simpa using h.g (gc (continuous_const (y:=1)))
def kin (f:X→ℝ) (x:X):=∑i,∑k,D f i k x^2/2
lemma Sm.ki {f} (h:Sm f):Integrable (kin f):=integrable_finset_sum _ fun i _=>integrable_finset_sum _ fun k _=>(h.der i k).i.div_const _
def Wall (f:X→ℝ):=∀x,f x≠0→∀i,0<x i 2
def zc (i:Fin 13):X→L[ℝ]ℝ:=(EuclideanSpace.proj (2:Fin 3)).comp (ContinuousLinearMap.proj (R:=ℝ) (φ:=fun _:Fin 13=>Space) i)
lemma zd (i x):HasFDerivAt (fun x:X=>x i 2) (zc i) x:=(zc i).hasFDerivAt
lemma ze (j i k):zc j (ev i k)=if j=i then (if k=2 then 1 else 0) else 0:=by
 change ev i k j 2=_
 --> ⊢ (ev i k j).ofLp 2 = if j = i then if k = 2 then 1 else 0 else 0
 by_cases h:j=i <;> simp [ev,h,eq_comm]
lemma wi {f} (h:Sm f) (w:Wall f) (i) (v:X→ℝ) (m:Measurable v) (b:∀x:X,(∀j,0<x j 2)→|v x|≤ 1/x i 2):Integrable fun x=>v x*f x^2:=by
 obtain ⟨C,l⟩:=h.s.lipschitzWith_of_hasCompactSupport h.k (by simp)
 --> C : NNReal;  l : LipschitzWith C f
 refine ((h.s.continuous.integrable_of_hasCompactSupport h.k).norm.const_mul (C*‖ev i 2‖)).mono' (m.aestronglyMeasurable.mul h.i.1) (.of_forall fun x=>?_)
 --> x : X  ⊢ ‖v x * f x ^ 2‖ ≤ ↑C * ‖ev i 2‖ * ‖f x‖
 by_cases e:f x=0
 --> e : f x = 0
 · simp [e]
 --> e : ¬f x = 0
 have p:=w x e i
 --> p : 0 < (x i).ofLp 2
 have z:f (x-x i 2•ev i 2)=0:=by
  by_contra n; /-> n : ¬f (x - (x i).ofLp 2 • ev i 2) = 0  ⊢ False -/ simpa [ev] using w _ n i
 have q:=l.dist_le_mul x (x-x i 2•ev i 2)
 --> q : dist (f x) (f (x - (x i).ofLp 2 • ev i 2)) ≤ ↑C * dist x (x - (x i).ofLp 2 • ev i 2)
 simp only [z,dist_eq_norm,sub_zero,sub_sub_cancel,norm_smul,Real.norm_of_nonneg p.le] at q
 --> q : ‖f x‖ ≤ ↑C * ((x i).ofLp 2 * ‖ev i 2‖)
 calc _=|v x| *‖f x‖*‖f x‖:=by rw [sq,norm_mul,norm_mul,mul_assoc];/-> ⊢ ‖v x‖ * (‖f x‖ * ‖f x‖) = |v x| * (‖f x‖ * ‖f x‖) -/ rfl
  _≤ 1/x i 2*(C*(x i 2*‖ev i 2‖))*‖f x‖:=by gcongr; /-> ⊢ |v x| ≤ 1 / (x i).ofLp 2 -/ exact b x (w x e)
  _=_:=by field_simp
lemma wz {f} (h:Sm f) (w:Wall f) (i):Integrable fun x=>1/x i 2*f x^2:=
 wi h w i _ (by fun_prop) fun x p=>(abs_of_pos (one_div_pos.2 (p i))).le
lemma hardy {f} (h:Sm f) (w:Wall f) (i):0.502*(∫x,1/x i 2*f x^2)≤ (∫x,D f i 2 x^2)+0.063001*∫x,f x^2:=by
 have ts:tsupport f⊆{x|0≤ x i 2}:=closure_minimal (fun x e=>(w x e i).le) (isClosed_le (by fun_prop) (by fun_prop))
 have key (d:ℝ) (p:0<d):0.502*(∫x,(x i 2+d)⁻¹*f x^2)≤ (∫x,D f i 2 x^2)+0.063001*∫x,f x^2:=by
  let u:X→ℝ:=fun x=>(max (x i 2+d) (d/2))⁻¹
  have uc:Continuous u:=Continuous.inv₀ (by fun_prop) fun x=>by positivity
  have ue (x) (m:x∈tsupport f):(x i 2+d)⁻¹=u x:=by
   have:0≤ x i 2:=ts m
   simp only [u];/-> ⊢ ((x i).ofLp 2 + d)⁻¹ = (max ((x i).ofLp 2 + d) (d / 2))⁻¹ -/ rw [max_eq_left (by linarith)]
  have de (x) (m:x∈tsupport f):HasFDerivAt (fun x:X=>(x i 2+d)⁻¹-0.251) ((-u x^2)•zc i) x:=by
   have:0≤ x i 2:=ts m
   rw [←ue x m,inv_pow]
   --> ⊢ HasFDerivAt (fun x => ((x i).ofLp 2 + d)⁻¹ - 0.251) (-(((x i).ofLp 2 + d) ^ 2)⁻¹ • zc i) x
   exact ((hasDerivAt_inv (x:=x i 2+d) (by positivity)).comp_hasFDerivAt x ((zd i x).add_const d)).sub_const _
  have e1 (x):fderiv ℝ (fun x:X=>(x i 2+d)⁻¹-0.251) x (ev i 2)*f x^2= -(u x^2*f x^2):=by
   by_cases e:f x=0
   --> e : f x = 0
   · simp [e]
   --> e : ¬f x = 0
   rw [(de x (subset_tsupport _ e)).fderiv];/-> ⊢ (-u x ^ 2 • zc i) (ev i 2) * f x ^ 2 = -(u x ^ 2 * f x ^ 2) -/ simp [ze]
  have e2 (x:X):((x i 2+d)⁻¹-0.251)*fderiv ℝ (fun x=>f x^2) x (ev i 2)=2*(u x-0.251)*D f i 2 x*f x:=by
   rw [((h.d x).hasFDerivAt.pow 2).fderiv]
   --> ⊢ (((x i).ofLp 2 + d)⁻¹ - 0.251) * ((2 • f x ^ (2 - 1)) • fderiv ℝ f x) (ev i 2) = 2 * (u x - 0.251) * D f i 2 x * f x
   by_cases e:f x=0
   --> e : f x = 0
   · simp [e]
   --> e : ¬f x = 0
   rw [ue x (subset_tsupport _ e)];simp [D];/-> ⊢ (u x - 0.251) * (2 * f x * (fderiv ℝ f x) (ev i 2)) = 2 * (u x - 0.251) * (fderiv ℝ f x) (ev i 2) * f x -/ ring
  have e3 (x:X):(x i 2+d)⁻¹*f x^2=u x*f x^2:=by
   by_cases e:f x=0
   --> e : f x = 0
   · simp [e]
   --> e : ¬f x = 0
   rw [ue x (subset_tsupport _ e)]
  have dc:=(h.der i 2).s.continuous
  --> dc : Continuous (D f i 2)
  have a:=h.g (gc (f:=fun x=>u x^2) (by fun_prop))
  --> a : Integrable (fun x => u x ^ 2 * f x ^ 2) volume
  have b:=gc (f:=fun x=>2*(u x-0.251)*D f i 2 x) (by fun_prop) f h.s.continuous h.k
  --> b : Integrable (fun x => (fun x => 2 * (u x - 0.251) * D f i 2 x) x * f x) volume
  have c:=h.g (gc uc)
  --> c : Integrable (fun x => u x * f x ^ 2) volume
  have I:=integral_mul_fderiv_eq_neg_fderiv_mul_of_integrable (μ:=volume) (f:=fun x:X=>(x i 2+d)⁻¹-0.251) (g:=fun x=>f x^2) (v:=ev i 2) (by simp only [e1];exact a.neg) (by simpa only [e2] using b) (by simp only [sub_mul,e3];exact c.sub (h.i.const_mul _)) (fun x m=>(de x (closure_mono (by intro y;simp) m)).differentiableAt) (fun x _=>(h.d x).pow 2)
  --> I : ∫ (x : X), (((x i).ofLp 2 + d)⁻¹ - 0.251) * (fderiv ℝ (fun x => f x ^ 2) x) (ev i 2) = -∫ (x : X), (fderiv ℝ (fun x => ((x i).ofLp 2 + d)⁻¹ - 0.251) x) (ev i 2) * f x ^ 2
  simp only [e1,e2,e3,integral_neg,neg_neg] at I ⊢
  --> I : ∫ (x : X), 2 * (u x - 0.251) * D f i 2 x * f x = ∫ (a : X), u a ^ 2 * f a ^ 2
  --> ⊢ 0.502 * ∫ (x : X), u x * f x ^ 2 ≤ (∫ (x : X), D f i 2 x ^ 2) + 63001e-6 * ∫ (x : X), f x ^ 2
  have k:=(h.der i 2).i
  --> k : Integrable (fun x => D f i 2 x ^ 2) volume
  have n:=h.i.const_mul 0.063001
  --> n : Integrable (fun x => 63001e-6 * f x ^ 2) volume
  have:=integral_mono ((c.const_mul 0.502).add b) ((k.add n).add a) (fun x=>by
   --> x : X
   --> ⊢ ((fun x => 0.502 * (u x * f x ^ 2)) + fun x => (fun x => 2 * (u x - 0.251) * D f i 2 x) x * f x) x ≤ (((fun x => D f i 2 x ^ 2) + fun x => 63001e-6 * f x ^ 2) + fun x => u x ^ 2 * f x ^ 2) x
   simp only [Pi.add_apply]; /-> ⊢ 0.502 * (u x * f x ^ 2) + 2 * (u x - 0.251) * D f i 2 x * f x ≤ D f i 2 x ^ 2 + 63001e-6 * f x ^ 2 + u x ^ 2 * f x ^ 2 -/ nlinarith [sq_nonneg (D f i 2 x-(u x-0.251)*f x)])
  --> this : ∫ (x : X), ((fun x => 0.502 * (u x * f x ^ 2)) + fun x => (fun x => 2 * (u x - 0.251) * D f i 2 x) x * f x) x ≤ ∫ (x : X), (((fun x => D f i 2 x ^ 2) + fun x => 63001e-6 * f x ^ 2) + fun x => u x ^ 2 * f x ^ 2) x
  rw [integral_add' (c.const_mul _) b,integral_add' (k.add n) a,integral_add' k n,integral_const_mul,integral_const_mul] at this
  --> this : (0.502 * ∫ (a : X), u a * f a ^ 2) + ∫ (a : X), … a * f a ≤ ((∫ (a : X), D f i 2 a ^ 2) + 63001e-6 * ∫ (a : X), f a ^ 2) + ∫ (a : X), u a ^ 2 * f a ^ 2
  linarith
 have:Filter.Tendsto (fun d:ℝ=>∫x,(x i 2+d)⁻¹*f x^2) (nhdsWithin 0 (Set.Ioi 0)) (nhds (∫x,1/x i 2*f x^2)):=by
  refine tendsto_integral_filter_of_dominated_convergence _ (.of_forall fun d=>(Measurable.aestronglyMeasurable (by fun_prop)).mul h.i.1) (eventually_nhdsWithin_of_forall fun d (p:0<d)=>.of_forall fun x=>?_) (wz h w i) (.of_forall fun x=>?_)
  --> d : ℝ;  p : 0 < d;  x : X  ⊢ ‖((x i).ofLp 2 + d)⁻¹ * f x ^ 2‖ ≤ 1 / (x i).ofLp 2 * f x ^ 2
  all_goals by_cases e:f x=0
  --> e : f x = 0
  · simp [e]
  --> e : ¬f x = 0
  · have:=w x e i
    --> this : 0 < (x i).ofLp 2
    rw [Real.norm_of_nonneg (by positivity),one_div];gcongr;/-> ⊢ (x i).ofLp 2 ≤ (x i).ofLp 2 + d -/ linarith
  --> e : f x = 0
  --> ⊢ Filter.Tendsto (fun n => ((x i).ofLp 2 + n)⁻¹ * f x ^ 2) (nhdsWithin 0 (Set.Ioi 0)) (nhds (1 / (x i).ofLp 2 * f x ^ 2))
  · simp [e]
  --> e : ¬f x = 0
  --> ⊢ Filter.Tendsto (fun n => ((x i).ofLp 2 + n)⁻¹ * f x ^ 2) (nhdsWithin 0 (Set.Ioi 0)) (nhds (1 / (x i).ofLp 2 * f x ^ 2))
  have:ContinuousAt (fun d:ℝ=>(x i 2+d)⁻¹) 0:=ContinuousAt.inv₀ (by fun_prop) (by simpa using (w x e i).ne')
  simpa using (this.tendsto.mono_left nhdsWithin_le_nhds).mul_const (f x^2)
 exact le_of_tendsto (this.const_mul _) (eventually_nhdsWithin_of_forall key)
structure Cut where
 c:Bool→ℝ→ℝ
 s:∀b,ContDiff ℝ (⊤:ℕ∞) (c b)
 n:∀z,c true z^2+c false z^2=1
lemma Cut.d (C:Cut) (b z):HasDerivAt (C.c b) (deriv (C.c b) z) z:=((C.s b).differentiable (by simp) z).hasDerivAt
def Cut.e (C:Cut) (z:ℝ):=(deriv (C.c true) z^2+deriv (C.c false) z^2)/2
lemma Cut.o (C:Cut) (z):C.c true z*deriv (C.c true) z+C.c false z*deriv (C.c false) z=0:=by
 have:=(((C.d true z).fun_pow 2).fun_add ((C.d false z).fun_pow 2)).deriv
 --> this : deriv (fun i => C.c true i ^ 2 + C.c false i ^ 2) z = ↑2 * C.c true z ^ (2 - 1) * deriv (C.c true) z + ↑2 * C.c false z ^ (2 - 1) * deriv (C.c false) z
 simp [C.n] at this;/-> this : 0 = 2 * C.c true z * deriv (C.c true) z + 2 * C.c false z * deriv (C.c false) z -/ linarith
lemma marg (w g:Fin 13→Bool→ℝ) (h:∀i,w i true+w i false=1) (s:Finset (Fin 13)):
 ∑S:Sec,(∏j,w j (S j))*∏j∈s,g j (S j)=∏j∈s,∑b,w j b*g j b:=by
 have:=Fintype.prod_sum fun j b=>w j b*if j∈s then g j b else 1
 --> this : (∏ i, ∑ j, w i j * if i ∈ s then g i j else 1) = ∑ x, ∏ i, w i (x i) * if i ∈ s then g i (x i) else 1
 simp only [prod_mul_distrib,Fintype.prod_ite_mem] at this
 --> this : (∏ i, ∑ j, w i j * if i ∈ s then g i j else 1) = ∑ x, (∏ x_1, w x_1 (x x_1)) * ∏ i ∈ s, g i (x i)
 rw [←this,←Fintype.prod_ite_mem s]
 --> ⊢ (∏ i, ∑ j, w i j * if i ∈ s then g i j else 1) = ∏ i, if i ∈ s then ∑ b, w i b * g i b else 1
 refine prod_congr rfl fun j _=>?_
 --> j : Fin 13;  x✝ : j ∈ univ
 --> ⊢ (∑ j_1, w j j_1 * if j ∈ s then g j j_1 else 1) = if j ∈ s then ∑ b, w j b * g j b else 1
 split_ifs <;> simp [h]
def Cut.w (C:Cut) (S:Sec) (x:X):=∏j,C.c (S j) (x j 2)^2
lemma m0 (C:Cut) (x):∑S,C.w S x=1:=by
 simpa [Cut.w] using marg (fun j b=>C.c b (x j 2)^2) 0 (fun _=>C.n _) ∅
lemma m1 (C:Cut) (x i) (g:Bool→ℝ):∑S,C.w S x*g (S i)=∑b,C.c b (x i 2)^2*g b:=by
 simpa [Cut.w] using marg (fun j b=>C.c b (x j 2)^2) (fun _=>g) (fun _=>C.n _) {i}
lemma m2 (C:Cut) (x i j) (h:i≠j) (g:Bool→ℝ):∑S,C.w S x*(g (S i)*g (S j))=(∑b,C.c b (x i 2)^2*g b)*∑b,C.c b (x j 2)^2*g b:=by
 simpa only [Cut.w,prod_pair h] using marg (fun j b=>C.c b (x j 2)^2) (fun _=>g) (fun _=>C.n _) {i,j}
def ph (C:Cut) (f:X→ℝ) (S:Sec) (x:X):=(∏j,C.c (S j) (x j 2))*f x
lemma ph2 (C f S x):ph C f S x^2=C.w S x*f x^2:=by simp only [ph,Cut.w,mul_pow,prod_pow]
lemma Sm.p {f} (h:Sm f) (C S):Sm (ph C f S):=⟨(contDiff_prod fun j _=>(C.s _).comp (zc j).contDiff).mul h.s,h.k.mul_left⟩
lemma ims {f} (h:Sm f) (C x):∑S,kin (ph C f S) x=kin f x+(∑i,C.e (x i 2))*f x^2:=by
 have key (i k):∑S,D (ph C f S) i k x^2=D f i k x^2+if k=2 then 2*C.e (x i 2)*f x^2 else 0:=by
  let g:=fun b=>C.c b (x i 2)*D f i k x+if k=2 then deriv (C.c b) (x i 2)*f x else 0
  let u:=fun j b=>if j=i then g b else C.c b (x j 2)
  have e (S):D (ph C f S) i k x=∏j,u j (S j):=by
   have d:HasFDerivAt (ph C f S) _ x:=(HasFDerivAt.finset_prod (u:=univ) fun j _=>(C.d (S j) _).comp_hasFDerivAt x (zd j x)).mul (h.d x).hasFDerivAt
   --> d : HasFDerivAt (ph C f S) ((∏ i, (C.c (S i) ∘ fun x => (x i).ofLp 2) x) • fderiv ℝ f x + f x • ∑ i, (∏ j ∈ univ.erase i, (C.c (S j) ∘ fun x => (x j).ofLp 2) x) • deriv (C.c (S i)) ((x i).ofLp 2) • zc i) x
   have:∏j∈univ.erase i,u j (S j)=∏j∈univ.erase i,C.c (S j) (x j 2):=prod_congr rfl fun j m=>if_neg (ne_of_mem_erase m)
   rw [←mul_prod_erase _ _ (mem_univ i),this,D,d.fderiv]
   --> ⊢ ((∏ i, (C.c (S i) ∘ fun x => (x i).ofLp 2) x) • fderiv ℝ f x + f x • ∑ i, (∏ j ∈ univ.erase i, (C.c (S j) ∘ fun x => (x j).ofLp 2) x) • deriv (C.c (S i)) ((x i).ofLp 2) • zc i) (ev i k) = u i (S i) * ∏ j ∈ univ.erase i, C.c (S j) ((x j).ofLp 2)
   simp [ze,u,g,D]
   --> ⊢ ((∏ x_1, C.c (S x_1) ((x x_1).ofLp 2)) * (fderiv ℝ f x) (ev i k) + if k = 2 then f x * ((∏ x_1 ∈ univ.erase i, C.c (S x_1) ((x x_1).ofLp 2)) * deriv (C.c (S i)) ((x i).ofLp 2)) else 0) = (C.c (S i) ((x i).ofLp 2) * (fderiv ℝ f x) (ev i k) + if k = 2 then deriv (C.c (S i)) ((x i).ofLp 2) * f x else 0) * ∏ x_1 ∈ univ.erase i, C.c (S x_1) ((x x_1).ofLp 2)
   rw [←mul_prod_erase _ _ (mem_univ i)]
   --> ⊢ ((C.c (S i) ((x i).ofLp 2) * …) * (fderiv ℝ f x) (ev i k) + if k = 2 then f x * ((∏ x_1 ∈ univ.erase i, C.c (S x_1) ((x x_1).ofLp 2)) * deriv (C.c (S i)) ((x i).ofLp 2)) else 0) = (C.c (S i) ((x i).ofLp 2) * (fderiv ℝ f x) (ev i k) + if k = 2 then deriv (C.c (S i)) ((x i).ofLp 2) * f x else 0) * ∏ x_1 ∈ univ.erase i, C.c (S x_1) ((x x_1).ofLp 2)
   split_ifs <;> ring
  simp only [e,←prod_pow]
  --> ⊢ ∑ x, ∏ x_1, u x_1 (x x_1) ^ 2 = D f i k x ^ 2 + if k = 2 then 2 * C.e ((x i).ofLp 2) * f x ^ 2 else 0
  rw [←Fintype.prod_sum fun j b=>u j b^2,Fintype.prod_eq_single i (fun j n=>by simp [u,n,C.n])]
  --> ⊢ ∑ j, u i j ^ 2 = D f i k x ^ 2 + if k = 2 then 2 * C.e ((x i).ofLp 2) * f x ^ 2 else 0
  simp only [u,g,if_true,Fintype.sum_bool,Cut.e]
  --> ⊢ (C.c true ((x i).ofLp 2) * D f i k x + if k = 2 then deriv (C.c true) ((x i).ofLp 2) * f x else 0) ^ 2 + (C.c false ((x i).ofLp 2) * D f i k x + if k = 2 then deriv (C.c false) ((x i).ofLp 2) * f x else 0) ^ 2 = D f i k x ^ 2 + if k = 2 then 2 * ((deriv (C.c true) ((x i).ofLp 2) ^ 2 + deriv (C.c false) ((x i).ofLp 2) ^ 2) / 2) * f x ^ 2 else 0
  split_ifs
  --> h✝ : k = 2  ⊢ (C.c true ((x i).ofLp 2) * D f i k x + …) ^ 2 + (… + …) ^ 2 = D f i k x ^ 2 + …
  · linear_combination D f i k x^2*C.n (x i 2)+2*D f i k x*f x*C.o (x i 2)
  --> h✝ : ¬k = 2  ⊢ (C.c true ((x i).ofLp 2) * D f i k x + 0) ^ 2 + (… + 0) ^ 2 = D f i k x ^ 2 + 0
  · linear_combination D f i k x^2*C.n (x i 2)
 unfold kin
 --> ⊢ ∑ S, ∑ i, ∑ k, D (ph C f S) i k x ^ 2 / 2 = ∑ i, ∑ k, D f i k x ^ 2 / 2 + (∑ i, C.e ((x i).ofLp 2)) * f x ^ 2
 rw [sum_comm,sum_mul,←sum_add_distrib]
 --> ⊢ ∑ y, ∑ x_1, ∑ k, D (ph C f x_1) y k x ^ 2 / 2 = ∑ x_1, (∑ k, D f x_1 k x ^ 2 / 2 + C.e ((x x_1).ofLp 2) * f x ^ 2)
 refine sum_congr rfl fun i _=>?_
 --> i : Fin 13;  x✝ : i ∈ univ
 --> ⊢ ∑ x_1, ∑ k, D (ph C f x_1) i k x ^ 2 / 2 = ∑ k, D f i k x ^ 2 / 2 + C.e ((x i).ofLp 2) * f x ^ 2
 rw [sum_comm];simp only [←sum_div,key];simp [sum_add_distrib];/-> ⊢ (∑ x_1, D f i x_1 x ^ 2 + 2 * C.e ((x i).ofLp 2) * f x ^ 2) / 2 = (∑ x_1, D f i x_1 x ^ 2) / 2 + C.e ((x i).ofLp 2) * f x ^ 2 -/ ring
def la (b:Bool):ℝ:=if b then 1 else 10000
lemma lap (b):0<la b:=by cases b <;> norm_num [la]
def qq (R:ℝ) (b:Bool) (x:Space):Space:=la b•x+if b then 0 else !₂[0,0,10001*R+1000000]
def Q (R:ℝ) (S:Sec) (x:X):X:=fun i=>qq R (S i) (x i)
def P (R:ℝ) (S:Sec) (x:X):X:=fun i=>(la (S i))⁻¹•(x i-if S i then 0 else !₂[0,0,10001*R+1000000])
lemma PQ (R S x):P R S (Q R S x)=x:=by funext i;/-> i : Fin 13  ⊢ P R S (Q R S x) i = x i -/ simp [P,Q,qq,(lap _).ne']
lemma QP (R S x):Q R S (P R S x)=x:=by funext i;/-> i : Fin 13  ⊢ Q R S (P R S x) i = x i -/ simp [P,Q,qq,(lap _).ne']
def J (S:Sec):ℝ:=|(∏i,la (S i)^3)⁻¹|
lemma Jp (S):0<J S:=abs_pos_of_pos (inv_pos.2 (prod_pos fun _ _=>pow_pos (lap _) _))
lemma cv (R S):∃e:X≃ₜX,⇑e=P R S ∧ ∀g:X→ℝ,(∫x,g (Q R S x))=J S*(∫x,g x) ∧ (Integrable g→Integrable fun x=>g (Q R S x)):=by
 obtain ⟨e,p,q⟩:=cov (LinearMap.pi fun i=>(la (S i)•LinearMap.id:Space→ₗ[ℝ]Space).comp (LinearMap.proj i)) (by
  --> ⊢ Function.Injective ⇑(LinearMap.pi fun i => (la (S i) • LinearMap.id) ∘ₗ LinearMap.proj i)
  intro x y h;funext i;simpa [(lap _).ne'] using congrFun h i) (fun i=>if S i then 0 else !₂[0,0,10001*R+1000000])
 --> e : X ≃ₜ X
 --> p : ∀ (x : X), e x = (LinearMap.pi fun i => (la (S i) • LinearMap.id) ∘ₗ LinearMap.proj i) x + fun i => if S i = true then 0 else !₂[0, 0, 10001 * R + 1000000]
 --> q : Measure.map (⇑e) volume = ENNReal.ofReal |(LinearMap.det (LinearMap.pi fun i => (la (S i) • LinearMap.id) ∘ₗ LinearMap.proj i))⁻¹| • volume
 have p:⇑e=Q R S:=funext p
 rw [LinearMap.det_pi] at q
 --> q : Measure.map (⇑e) volume = ENNReal.ofReal |(∏ i, LinearMap.det (la (S i) • LinearMap.id))⁻¹| • volume
 simp only [LinearMap.det_smul,LinearMap.det_id,mul_one,finrank_euclideanSpace_fin] at q
 --> q : Measure.map (⇑e) volume = ENNReal.ofReal |(∏ x, la (S x) ^ 3)⁻¹| • volume
 refine ⟨e.symm,funext fun x=>e.injective (by rw [e.apply_symm_apply,p,QP]),fun g=>?_⟩
 --> g : X → ℝ
 rw [←p]
 --> ⊢ ∫ (x : X), g (e x) = J S * ∫ (x : X), g x ∧ (Integrable g volume → Integrable (fun x => g (e x)) volume)
 refine ⟨?_,fun h=>Integrable.comp_measurable (g:=g) (by rw [q];exact h.smul_measure ENNReal.ofReal_ne_top) e.measurable⟩
 --> ⊢ ∫ (x : X), g (e x) = J S * ∫ (x : X), g x
 rw [←e.measurableEmbedding.integral_map,q,integral_smul_measure,ENNReal.toReal_ofReal (abs_nonneg _)];/-> ⊢ |(∏ x, la (S x) ^ 3)⁻¹| • ∫ (x : X), g x ∂volume = J S * ∫ (x : X), g x -/ rfl
def Box (R:ℝ) (x:X):=∀i,|x i 2|≤ R
def En (V f:X→ℝ):=∫x,kin f x+V x*f x^2
lemma sqs (a:Sec→ℝ) (h:∀S T,a S≠0→a T≠0→S=T):(∑S,a S)^2=∑S,a S^2:=by
 simp only [sq];rw [sum_mul_sum]
 --> ⊢ ∑ i, ∑ j, a i * a j = ∑ x, a x * a x
 refine sum_congr rfl fun S _=>Fintype.sum_eq_single S fun T n=>?_
 --> S : Sec;  x✝ : S ∈ univ;  T : Sec;  n : T ≠ S  ⊢ a S * a T = 0
 by_contra e;/-> e : ¬a S * a T = 0  ⊢ False -/ exact n (h T S (right_ne_zero_of_mul e) (left_ne_zero_of_mul e))
def ks (S:Sec) (f:X→ℝ) (x:X):=∑i,∑k,(la (S i))⁻¹^2*D f i k x^2/2
lemma Sm.si {f} (h:Sm f) (S):Integrable (ks S f):=integrable_finset_sum _ fun i _=>integrable_finset_sum _ fun k _=>((h.der i k).i.const_mul _).div_const _
lemma build {f} (h:Sm f) (pa:Pauli 7 f) (C:Cut) (R) (hb:∀x,f x≠0→Box R x) (V:X→ℝ) (W:Prop)
 (cw:W→∀z≤ 0,C.c true z=0) (iv:∀g,Sm g→(W→Wall g)→Integrable fun x=>V x*g x^2):
 (∀S,Integrable fun x=>V (Q R S x)*ph C f S x^2) ∧ ∃g,Sm g∧Pauli 7 g∧(W→Wall g)∧(∫x,g x^2)=(∫x,f x^2)∧
 En V g=∑S,∫x,ks S (ph C f S) x+V (Q R S x)*ph C f S x^2:=by
 let u:=fun S y=>ph C f S (P R S y)
 have us (S):Sm (u S):=by
  refine ⟨(h.p C S).s.comp (by unfold P;fun_prop),?_⟩
  --> ⊢ HasCompactSupport (u S)
  obtain ⟨e,p,_⟩:=cv R S
  --> e : X ≃ₜ X;  p : ⇑e = P R S
  --> right✝ : ∀ (g : X → ℝ), ∫ (x : X), g (Q R S x) = J S * ∫ (x : X), g x ∧ (Integrable g volume → Integrable (fun x => g (Q R S x)) volume)
  simp only [u,←p];/-> ⊢ HasCompactSupport fun y => ph C f S (e y) -/ exact (h.p C S).k.comp_homeomorph e
 have uq (S x):u S (Q R S x)=ph C f S x:=by simp only [u,PQ]
 have c (S):=(cv R S).choose_spec.2
 --> c : ∀ (S : Sec) (g : X → ℝ), ∫ (x : X), g (Q R S x) = J S * ∫ (x : X), g x ∧ (Integrable g volume → Integrable (fun x => g (Q R S x)) volume)
 have ub (S) (i):tsupport (u S)⊆{y| |P R S y i 2|≤ R}:=closure_minimal (fun y e=>hb _ (right_ne_zero_of_mul e) i) (isClosed_le (by unfold P;fun_prop) continuous_const)
 have dj (y S T) (a:y∈tsupport (u S)) (b:y∈tsupport (u T)):S=T:=by
  funext i
  --> i : Fin 13  ⊢ S i = T i
  have a:=abs_le.1 (show |P R S y i 2|≤ R from ub S i a)
  --> a : -R ≤ (P R S y i).ofLp 2 ∧ (P R S y i).ofLp 2 ≤ R
  have b:=abs_le.1 (show |P R T y i 2|≤ R from ub T i b)
  --> b : -R ≤ (P R T y i).ofLp 2 ∧ (P R T y i).ofLp 2 ≤ R
  cases s:S i <;> cases t:T i <;> simp [P,la,s,t] at a b ⊢ <;> linarith [a.1,a.2,b.1,b.2]
 have uw (S) (w:W):Wall (u S):=by
  intro y e i
  --> y : X;  e : u S y ≠ 0;  i : Fin 13  ⊢ 0 < (y i).ofLp 2
  have a:=abs_le.1 (hb _ (right_ne_zero_of_mul e) i)
  --> a : -R ≤ (P R S y i).ofLp 2 ∧ (P R S y i).ofLp 2 ≤ R
  have b:=prod_ne_zero_iff.1 (left_ne_zero_of_mul e) i (mem_univ i)
  --> b : C.c (S i) ((P R S y i).ofLp 2) ≠ 0
  cases s:S i <;> simp [P,la,s] at a b
  --> s : S i = false
  --> a : -R ≤ 10000⁻¹ * ((y i).ofLp 2 - (10001 * R + 1000000)) ∧ 10000⁻¹ * ((y i).ofLp 2 - (10001 * R + 1000000)) ≤ R
  --> b : ¬C.c false (10000⁻¹ * ((y i).ofLp 2 - (10001 * R + 1000000))) = 0
  · linarith [a.1,a.2]
  --> s : S i = true;  a : -R ≤ (y i).ofLp 2 ∧ (y i).ofLp 2 ≤ R;  b : ¬C.c true ((y i).ofLp 2) = 0
  · exact not_le.1 fun n=>b (cw w _ n)
 have ud (S i k x):D (u S) i k (Q R S x)=(la (S i))⁻¹*D (ph C f S) i k x:=by
  have d:HasFDerivAt (P R S) (ContinuousLinearMap.pi fun j=>(la (S j))⁻¹•(ContinuousLinearMap.proj j:X→L[ℝ]Space)) (Q R S x):=
   hasFDerivAt_pi.2 fun j=>((hasFDerivAt_apply (𝕜:=ℝ) j (Q R S x)).sub_const _).const_smul (la (S j))⁻¹
  have d:HasFDerivAt (u S) _ _:=((h.p C S).d _).hasFDerivAt.comp _ d
  --> d : HasFDerivAt (u S) (fderiv ℝ (ph C f S) (P R S (Q R S x)) ∘SL ContinuousLinearMap.pi …) (Q R S x)
  rw [D,d.fderiv,PQ,D,←smul_eq_mul,←map_smul,ContinuousLinearMap.comp_apply]
  --> ⊢ (fderiv ℝ (ph C f S) x) ((ContinuousLinearMap.pi fun j => (la (S j))⁻¹ • ContinuousLinearMap.proj j) (ev i k)) = (fderiv ℝ (ph C f S) x) ((la (S i))⁻¹ • ev i k)
  congr 1;funext j;/-> j : Fin 13  ⊢ … (ev i k) j = ((la (S i))⁻¹ • ev i k) j -/ by_cases e:j=i <;> simp [ev,e]
 let g:=fun y=>∑S,√(J S)*u S y
 have g2 (y):g y^2=∑S,J S*u S y^2:=by
  rw [sqs _ fun S T a b=>dj y S T (subset_tsupport _ (right_ne_zero_of_mul a)) (subset_tsupport _ (right_ne_zero_of_mul b))]
  --> ⊢ ∑ S, (√(J S) * u S y) ^ 2 = ∑ S, J S * u S y ^ 2
  simp only [mul_pow,Real.sq_sqrt (Jp _).le]
 have gd (i k y):D g i k y^2=∑S,J S*D (u S) i k y^2:=by
  have d:HasFDerivAt g _ y:=HasFDerivAt.fun_sum fun S _=>((us S).d y).hasFDerivAt.const_mul √(J S)
  --> d : HasFDerivAt g (∑ i, √(J i) • fderiv ℝ (u i) y) y
  have e:D g i k y=∑S,√(J S)*D (u S) i k y:=by rw [D,d.fderiv];/-> ⊢ (∑ i, √(J i) • fderiv ℝ (u i) y) (ev i k) = ∑ S, √(J S) * D (u S) i k y -/ simp [D]
  have t (S) (a:√(J S)*D (u S) i k y≠0):y∈tsupport (u S):=support_fderiv_subset ℝ (fun n=>a (by simp [D,n]))
  rw [e,sqs _ fun S T a b=>dj y S T (t S a) (t T b)]
  --> ⊢ ∑ S, (√(J S) * D (u S) i k y) ^ 2 = ∑ S, J S * D (u S) i k y ^ 2
  simp only [mul_pow,Real.sq_sqrt (Jp _).le]
 refine ⟨fun S=>by simpa only [uq] using (c S _).2 (iv _ (us S) (uw S)),g,⟨ContDiff.sum fun S _=>contDiff_const.mul (us S).s,?_⟩,?_,?_,?_,?_⟩
 --> ⊢ HasCompactSupport g
 · refine HasCompactSupport.intro (isCompact_iUnion fun S=>(us S).k) fun y n=>sum_eq_zero fun S _=>?_
   --> y : X;  n : y ∉ ⋃ i, tsupport (u i);  S : Sec;  x✝ : S ∈ univ  ⊢ √(J S) * u S y = 0
   rw [image_eq_zero_of_notMem_tsupport (f:=u S) fun m=>n (Set.mem_iUnion.2 ⟨S,m⟩),mul_zero]
 --> ⊢ Pauli 7 g
 · intro i j n m y
   --> i j : Fin 13;  n : i ≠ j;  m : ↑i < 7 ↔ ↑j < 7;  y : Fin 13 → Space
   --> ⊢ g (y ∘ ⇑(Equiv.swap i j)) = -g y
   simp only [g];rw [←sum_neg_distrib];symm
   --> ⊢ ∑ x, -(√(J x) * u x y) = ∑ S, √(J S) * u S (y ∘ ⇑(Equiv.swap i j))
   refine Fintype.sum_bijective (fun S:Sec=>S∘Equiv.swap i j) (Function.Involutive.bijective fun S=>by funext k;simp) _ _ fun S=>?_
   --> S : Sec
   --> ⊢ -(√(J S) * u S y) = √(J (S ∘ ⇑(Equiv.swap i j))) * u (S ∘ ⇑(Equiv.swap i j)) (y ∘ ⇑(Equiv.swap i j))
   have a:J (S∘Equiv.swap i j)=J S:=congrArg (fun t:ℝ=>|t⁻¹|) (Equiv.prod_comp (Equiv.swap i j) fun k=>la (S k)^3)
   have b:P R (S∘Equiv.swap i j) (y∘Equiv.swap i j)=P R S y∘Equiv.swap i j:=rfl
   simp only [a,u,b,ph,pa i j n m,Function.comp_apply]
   --> ⊢ -(√(J S) * ((∏ x, C.c (S x) ((P R S y x).ofLp 2)) * f (P R S y))) = √(J S) * ((∏ x, C.c (S ((Equiv.swap i j) x)) ((P R S y ((Equiv.swap i j) x)).ofLp 2)) * -f (P R S y))
   rw [Equiv.prod_comp (Equiv.swap i j) fun k=>C.c (S k) (P R S y k 2)];/-> ⊢ … = √(J S) * ((∏ i, C.c (S i) ((P R S y i).ofLp 2)) * -f (P R S y)) -/ ring
 --> ⊢ W → Wall g
 · intro w y e
   --> w : W;  y : X;  e : g y ≠ 0  ⊢ ∀ (i : Fin 13), 0 < (y i).ofLp 2
   obtain ⟨S,_,n⟩:=exists_ne_zero_of_sum_ne_zero e
   --> S : Sec;  left✝ : S ∈ univ;  n : √(J S) * u S y ≠ 0
   exact uw S w y (right_ne_zero_of_mul n)
 --> ⊢ ∫ (x : X), g x ^ 2 = ∫ (x : X), f x ^ 2
 · simp only [g2];rw [integral_finset_sum _ fun S _=>(us S).i.const_mul _]
   --> ⊢ ∑ i, ∫ (a : X), J i * u i a ^ 2 = ∫ (x : X), f x ^ 2
   simp only [integral_const_mul,←(c _ _).1,uq]
   --> ⊢ ∑ x, ∫ (x_1 : X), ph C f x x_1 ^ 2 = ∫ (x : X), f x ^ 2
   rw [←integral_finset_sum _ fun S _=>(h.p C S).i]
   --> ⊢ ∫ (a : X), ∑ i, ph C f i a ^ 2 = ∫ (x : X), f x ^ 2
   simp only [ph2,←sum_mul,m0,one_mul]
 --> ⊢ En V g = ∑ S, ∫ (x : X), ks S (ph C f S) x + V (Q R S x) * ph C f S x ^ 2
 · have e (y):kin g y+V y*g y^2=∑S,J S*(kin (u S) y+V y*u S y^2):=by
    simp only [kin,gd,g2,mul_add,sum_add_distrib,mul_sum,sum_div,mul_div_assoc]
    --> ⊢ ∑ x, ∑ x_1, ∑ x_2, J x_2 * (D (u x_2) x x_1 y ^ 2 / 2) + ∑ i, V y * (J i * u i y ^ 2) = ∑ x, ∑ x_1, ∑ i, J x * (D (u x) x_1 i y ^ 2 / 2) + ∑ x, J x * (V y * u x y ^ 2)
    refine congrArg₂ _ ?_ (sum_congr rfl fun _ _=>by ring)
    --> ⊢ ∑ x, ∑ x_1, ∑ x_2, J x_2 * (D (u x_2) x x_1 y ^ 2 / 2) = ∑ x, ∑ x_1, ∑ i, J x * (D (u x) x_1 i y ^ 2 / 2)
    exact (sum_congr rfl fun _ _=>sum_comm).trans sum_comm
   simp only [En,e];rw [integral_finset_sum _ fun S _=>((us S).ki.fun_add (iv _ (us S) (uw S))).const_mul _]
   --> ⊢ ∑ i, ∫ (a : X), J i * (kin (u i) a + V a * u i a ^ 2) = …
   simp only [integral_const_mul,←(c _ _).1,uq,kin,ud,ks,mul_pow]
def H (k:ℝ) (b:Bool) (z:ℝ):ℝ:=if b then 0 else k*(0.499*(0.502*(1/z)-0.063001))
lemma hk {f} (h:Sm f) (k:ℝ) (w:k=0∨k=1∧Wall f) (S:Sec):Integrable (fun x=>(∑i,H k (S i) (x i 2))*f x^2) ∧
 (∫x,ks S f x)+(∫x,(∑i,H k (S i) (x i 2))*f x^2)≤ ∫x,kin f x:=by
 have p (i k):0≤ ∫x,D f i k x^2:=integral_nonneg fun _=>sq_nonneg _
 have a (i):Integrable (fun x=>H k (S i) (x i 2)*f x^2) ∧ (∫x,H k (S i) (x i 2)*f x^2)≤ if S i then 0 else 0.499*∫x,D f i 2 x^2:=by
  cases S i;swap
  --> ⊢ Integrable (fun x => H k true ((x i).ofLp 2) * f x ^ 2) volume ∧ ∫ (x : X), H k true ((x i).ofLp 2) * f x ^ 2 ≤ if true = true then 0 else 0.499 * ∫ (x : X), D f i 2 x ^ 2
  · simp [H]
  --> ⊢ Integrable (fun x => H k false ((x i).ofLp 2) * f x ^ 2) volume ∧ ∫ (x : X), H k false ((x i).ofLp 2) * f x ^ 2 ≤ if false = true then 0 else 0.499 * ∫ (x : X), D f i 2 x ^ 2
  rcases w with rfl|⟨rfl,w⟩
  --> ⊢ Integrable (fun x => H 0 false ((x i).ofLp 2) * f x ^ 2) volume ∧ ∫ (x : X), H 0 false ((x i).ofLp 2) * f x ^ 2 ≤ …
  · simp [H];/-> ⊢ 0 ≤ 0.499 * ∫ (x : X), D f i 2 x ^ 2 -/ positivity
  --> w : Wall f
  --> ⊢ Integrable (fun x => H 1 false ((x i).ofLp 2) * f x ^ 2) volume ∧ ∫ (x : X), H 1 false ((x i).ofLp 2) * f x ^ 2 ≤ …
  have e (x:X):H 1 false (x i 2)*f x^2=0.250498*(1/x i 2*f x^2)-0.031437499*f x^2:=by simp [H];/-> ⊢ 0.499 * (0.502 * ((x i).ofLp 2)⁻¹ - 63001e-6) * f x ^ 2 = 0.250498 * (((x i).ofLp 2)⁻¹ * f x ^ 2) - 31437499e-9 * f x ^ 2 -/ ring
  have a:=(wz h w i).const_mul 0.250498
  --> a : Integrable (fun x => 0.250498 * (1 / (x i).ofLp 2 * f x ^ 2)) volume
  have b:=h.i.const_mul 0.031437499
  --> b : Integrable (fun x => 31437499e-9 * f x ^ 2) volume
  simp only [e];refine ⟨a.sub b,?_⟩
  --> ⊢ ∫ (x : X), 0.250498 * (1 / (x i).ofLp 2 * f x ^ 2) - 31437499e-9 * f x ^ 2 ≤ …
  rw [integral_sub a b,integral_const_mul,integral_const_mul,if_neg (by simp)];/-> ⊢ (0.250498 * ∫ (a : X), 1 / (a i).ofLp 2 * f a ^ 2) - 31437499e-9 * ∫ (a : X), f a ^ 2 ≤ 0.499 * ∫ (x : X), D f i 2 x ^ 2 -/ linarith [hardy h w i]
 simp only [sum_mul,ks,kin]
 --> ⊢ Integrable (fun x => ∑ i, H k (S i) ((x i).ofLp 2) * f x ^ 2) volume ∧ (∫ (x : X), ∑ i, ∑ k, (la (S i))⁻¹ ^ 2 * D f i k x ^ 2 / 2) + ∫ (x : X), ∑ i, H k (S i) ((x i).ofLp 2) * f x ^ 2 ≤ ∫ (x : X), ∑ i, ∑ k, D f i k x ^ 2 / 2
 refine ⟨integrable_finset_sum _ fun i _=>(a i).1,?_⟩
 --> ⊢ (∫ (x : X), ∑ i, ∑ k, (la (S i))⁻¹ ^ 2 * D f i k x ^ 2 / 2) + ∫ (x : X), ∑ i, H k (S i) ((x i).ofLp 2) * f x ^ 2 ≤ ∫ (x : X), ∑ i, ∑ k, D f i k x ^ 2 / 2
 have b (i k) (_:k∈univ):=((h.der i k).i.const_mul ((la (S i))⁻¹^2)).div_const 2
 --> b : ∀ (i : Fin 13), ∀ k ∈ univ, Integrable (fun x => (la (S i))⁻¹ ^ 2 * D f i k x ^ 2 / 2) volume
 have c (i k) (_:k∈univ):=(h.der i k).i.div_const 2
 --> c : ∀ (i : Fin 13), ∀ k ∈ univ, Integrable (fun x => D f i k x ^ 2 / 2) volume
 rw [integral_finset_sum _ fun i _=>(a i).1,integral_finset_sum _ fun i _=>integrable_finset_sum _ (b i),integral_finset_sum _ fun i _=>integrable_finset_sum _ (c i),←sum_add_distrib]
 --> ⊢ ∑ x, ((∫ (a : X), ∑ i, (la (S x))⁻¹ ^ 2 * D f x i a ^ 2 / 2) + ∫ (a : X), H k (S x) ((a x).ofLp 2) * f a ^ 2) ≤ ∑ i, ∫ (a : X), ∑ i_1, D f i i_1 a ^ 2 / 2
 refine sum_le_sum fun i _=>?_
 --> i : Fin 13;  x✝ : i ∈ univ
 --> ⊢ (∫ (a : X), ∑ i_1, (la (S i))⁻¹ ^ 2 * D f i i_1 a ^ 2 / 2) + ∫ (a : X), H k (S i) ((a i).ofLp 2) * f a ^ 2 ≤ …
 rw [integral_finset_sum _ (b i),integral_finset_sum _ (c i)]
 --> ⊢ (∑ i_1, ∫ (a : X), …) + … ≤ ∑ i_1, ∫ (a : X), D f i i_1 a ^ 2 / 2
 grw [(a i).2]
 --> ⊢ (… + if S i = true then 0 else 0.499 * ∫ (x : X), D f i 2 x ^ 2) ≤ …
 simp only [integral_div,integral_const_mul,Fin.sum_univ_three]
 --> ⊢ (((la (S i))⁻¹ ^ 2 * ∫ (a : X), D f i 0 a ^ 2) / 2 + ((la (S i))⁻¹ ^ 2 * ∫ (a : X), D f i 1 a ^ 2) / 2 + ((la (S i))⁻¹ ^ 2 * ∫ (a : X), D f i 2 a ^ 2) / 2 + …) ≤ (∫ (a : X), D f i 0 a ^ 2) / 2 + (∫ (a : X), D f i 1 a ^ 2) / 2 + (∫ (a : X), D f i 2 a ^ 2) / 2
 cases S i <;> norm_num [la]
 --> ⊢ (1 / 100000000 * ∫ (a : X), D f i 0 a ^ 2) / 2 + (1 / 100000000 * ∫ (a : X), D f i 1 a ^ 2) / 2 + (1 / 100000000 * ∫ (a : X), D f i 2 a ^ 2) / 2 + 499 / 1000 * ∫ (a : X), D f i 2 a ^ 2 ≤ …
 linarith [p i 0,p i 1,p i 2]
lemma core {f} (h:Sm f) (pa:Pauli 7 f) (n:∫x,f x^2=1) (C:Cut) (U V:X→ℝ) (W:Prop)
 (cw:W→∀z≤ 0,C.c true z=0) (iv:∀g,Sm g→(W→Wall g)→Integrable fun x=>V x*g x^2)
 (iu:Integrable fun x=>U x*f x^2) (k c:ℝ) (w:k=0∨k=1∧Wall f)
 (pt:∀R x,Box R x→f x≠0→(∀i j,j≠i→x i≠x j)→(∑S,C.w S x*V (Q R S x))+∑i,(C.e (x i 2)-C.c false (x i 2)^2*H k false (x i 2))≤ U x+c):
 ∃g,Sm g∧Pauli 7 g∧(W→Wall g)∧(∫x,g x^2)=1∧En V g≤ En U f+c:=by
 obtain ⟨R,r⟩:=h.k.isBounded.exists_norm_le
 --> R : ℝ;  r : ∀ x ∈ tsupport f, ‖x‖ ≤ R
 have hb (x) (e:f x≠0):Box R x:=fun i=>(PiLp.norm_apply_le (x i) 2).trans ((norm_le_pi_norm x i).trans (r x (subset_tsupport _ e)))
 obtain ⟨I,g,a,b,d,e,E⟩:=build h pa C R hb V W cw iv
 --> I : ∀ (S : Sec), Integrable (fun x => V (Q R S x) * ph C f S x ^ 2) volume;  g : X → ℝ;  a : Sm g
 --> b : Pauli 7 g;  d : W → Wall g;  e : ∫ (x : X), g x ^ 2 = ∫ (x : X), f x ^ 2
 --> E : En V g = ∑ S, ∫ (x : X), ks S (ph C f S) x + V (Q R S x) * ph C f S x ^ 2
 refine ⟨g,a,b,d,e.trans n,?_⟩
 --> ⊢ En V g ≤ En U f + c
 have K (S):=hk (h.p C S) k (w.imp id fun w=>⟨w.1,fun x e=>w.2 x (right_ne_zero_of_mul e)⟩) S
 --> K : ∀ (S : Sec), Integrable (fun x => (∑ i, H k (S i) ((x i).ofLp 2)) * ph C f S x ^ 2) volume ∧ (∫ (x : X), ks S (ph C f S) x) + ∫ (x : X), (∑ i, H k (S i) ((x i).ofLp 2)) * ph C f S x ^ 2 ≤ ∫ (x : X), kin (ph C f S) x
 have F (S) (_:S∈univ):=((h.p C S).ki.add (I S)).sub (K S).1
 --> F : ∀ S ∈ univ, Integrable ((kin (ph C f S) + fun x => V (Q R S x) * ph C f S x ^ 2) - fun x => (∑ i, H k (S i) ((x i).ofLp 2)) * ph C f S x ^ 2) volume
 have M:=integral_mono_ae (integrable_finset_sum _ F) ((h.ki.fun_add iu).add (h.i.const_mul c)) (by
  --> ⊢ (fun a => ∑ i, ((kin (ph C f i) + fun x => V (Q R i x) * ph C f i x ^ 2) - fun x => (∑ i_1, H k (i i_1) ((x i_1).ofLp 2)) * ph C f i x ^ 2) a) ≤ᵐ[volume] (fun i => kin f i + U i * f i ^ 2) + fun x => c * f x ^ 2
  filter_upwards [aen] with x hx
  --> x : X;  hx : ∀ (i j : Fin 13), j ≠ i → x i ≠ x j
  --> ⊢ ∑ i, … x ≤ ((fun i => kin f i + U i * f i ^ 2) + fun x => c * f x ^ 2) x
  have t:∑S,(∑i,H k (S i) (x i 2))*C.w S x=∑i,C.c false (x i 2)^2*H k false (x i 2):=by
   simp only [mul_comm _ (C.w _ _),mul_sum];rw [sum_comm]
   --> ⊢ ∑ y, ∑ x_1, C.w x_1 x * H k (x_1 y) ((x y).ofLp 2) = ∑ x_1, C.c false ((x x_1).ofLp 2) ^ 2 * H k false ((x x_1).ofLp 2)
   refine sum_congr rfl fun i _=>?_
   --> i : Fin 13;  x✝ : i ∈ univ
   --> ⊢ ∑ x_1, C.w x_1 x * H k (x_1 i) ((x i).ofLp 2) = C.c false ((x i).ofLp 2) ^ 2 * H k false ((x i).ofLp 2)
   rw [m1 C x i fun b=>H k b (x i 2)];/-> ⊢ ∑ b, C.c b ((x i).ofLp 2) ^ 2 * H k b ((x i).ofLp 2) = C.c false ((x i).ofLp 2) ^ 2 * H k false ((x i).ofLp 2) -/ simp [H]
  simp only [Pi.add_apply,Pi.sub_apply,sum_sub_distrib,sum_add_distrib,ims h,ph2,←mul_assoc,←sum_mul,t]
  --> ⊢ kin f x + (∑ x_1, C.e ((x x_1).ofLp 2)) * f x ^ 2 + (∑ i, V (Q R i x) * C.w i x) * f x ^ 2 - (∑ x_1, C.c false ((x x_1).ofLp 2) ^ 2 * H k false ((x x_1).ofLp 2)) * f x ^ 2 ≤ kin f x + U x * f x ^ 2 + c * f x ^ 2
  by_cases e:f x=0
  --> e : f x = 0
  · simp [e]
  --> e : ¬f x = 0
  have:=mul_le_mul_of_nonneg_right (pt R x (hb x e) e hx) (sq_nonneg (f x))
  --> this : (∑ S, C.w S x * V (Q R S x) + ∑ i, (C.e ((x i).ofLp 2) - C.c false ((x i).ofLp 2) ^ 2 * H k false ((x i).ofLp 2))) * f x ^ 2 ≤ (U x + c) * f x ^ 2
  simp only [sum_sub_distrib,mul_comm (C.w _ _)] at this
  --> this : (∑ x_1, V (Q R x_1 x) * C.w x_1 x + (∑ x_1, C.e ((x x_1).ofLp 2) - ∑ x_1, C.c false ((x x_1).ofLp 2) ^ 2 * H k false ((x x_1).ofLp 2))) * f x ^ 2 ≤ (U x + c) * f x ^ 2
  linarith)
 --> M : ∫ (x : X), ∑ i, ((kin (ph C f i) + fun x => V (Q R i x) * ph C f i x ^ 2) - fun x => (∑ i_1, H k (i i_1) ((x i_1).ofLp 2)) * ph C f i x ^ 2) x ≤ ∫ (x : X), ((fun i => kin f i + U i * f i ^ 2) + fun x => c * f x ^ 2) x
 rw [integral_finset_sum _ F,integral_add' (h.ki.fun_add iu) (h.i.const_mul c),integral_const_mul,n,mul_one] at M
 --> M : ∑ i, ∫ (a : X), … a ≤ (∫ (a : X), kin f a + U a * f a ^ 2) + c
 rw [E];refine le_trans (sum_le_sum fun S _=>?_) M
 --> S : Sec;  x✝ : S ∈ univ
 --> ⊢ ∫ (x : X), ks S (ph C f S) x + V (Q R S x) * ph C f S x ^ 2 ≤ ∫ (a : X), ((kin (ph C f S) + fun x => V (Q R S x) * ph C f S x ^ 2) - fun x => (∑ i, H k (S i) ((x i).ofLp 2)) * ph C f S x ^ 2) a
 rw [integral_sub' ((h.p C S).ki.add (I S)) (K S).1,integral_add' (h.p C S).ki (I S),integral_add ((h.p C S).si S) (I S)]
 --> ⊢ (∫ (a : X), ks S (ph C f S) a) + ∫ (a : X), V (Q R S a) * ph C f S a ^ 2 ≤ ((∫ (a : X), kin (ph C f S) a) + ∫ (a : X), V (Q R S a) * ph C f S a ^ 2) - ∫ (a : X), (∑ i, H k (S i) ((a i).ofLp 2)) * ph C f S a ^ 2
 linarith [(K S).2]
def mir (x:Space):Space:=!₂[x 0,x 1,-x 2]
def nu (a:ℝ):Space:=!₂[a,0,15]
def av (f:ℝ→ℝ):=4*f 1.533+8*f (-1.27)+f 4.026
def G (x y:Space):=1/‖x-y‖
def M (x y:Space):=G x (mir y)
lemma Gp (x y):0≤ G x y:=by unfold G;positivity
lemma Mp (x y):0≤ M x y:=Gp _ _
lemma ns (x y:Space):‖x-y‖^2=(x 0-y 0)^2+(x 1-y 1)^2+(x 2-y 2)^2:=by simp [EuclideanSpace.norm_sq_eq,Fin.sum_univ_three]
lemma nm (x y:Space):‖x-mir y‖^2=(x 0-y 0)^2+(x 1-y 1)^2+(x 2+y 2)^2:=by rw [ns];/-> ⊢ (x.ofLp 0 - (mir y).ofLp 0) ^ 2 + (x.ofLp 1 - (mir y).ofLp 1) ^ 2 + (x.ofLp 2 - (mir y).ofLp 2) ^ 2 = … -/ simp [mir]
lemma Ms (x y):M x y=M y x:=by
 unfold M G;congr 1;rw [←sq_eq_sq₀ (norm_nonneg _) (norm_nonneg _),nm,nm];/-> ⊢ (x.ofLp 0 - y.ofLp 0) ^ 2 + (x.ofLp 1 - y.ofLp 1) ^ 2 + (x.ofLp 2 + y.ofLp 2) ^ 2 = (y.ofLp 0 - x.ofLp 0) ^ 2 + (y.ofLp 1 - x.ofLp 1) ^ 2 + (y.ofLp 2 + x.ofLp 2) ^ 2 -/ ring
lemma nz (x y:Space):|x 2-y 2|≤ ‖x-y‖:=PiLp.norm_apply_le (x-y) 2
lemma mz (x y:Space):x 2+y 2≤ ‖x-mir y‖:=by simpa [mir] using (le_abs_self _).trans (nz x (mir y))
lemma Ml {x y:Space} {d:ℝ} (p:0<d) (h:d≤ x 2+y 2):M x y≤ 1/d:=one_div_le_one_div_of_le p (h.trans (mz x y))
def A (k:ℝ) (x:Space):=k*(av (fun a=>M x (nu a))-M x x/2)-av fun a=>G x (nu a)
def CC:ℝ:=(av fun a=>av fun b=>M (nu a) (nu b))/2
def PS (f:Fin 13→Fin 13→ℝ):=∑i,∑j∈Iio i,f i j
def V (k:ℝ) (x:X):=nuclearRepulsion nuclei-k*CC+∑i,A k (x i)+PS fun i j=>G (x i) (x j)-k*M (x i) (x j)
lemma dbl (f:Fin 13→Fin 13→ℝ) (h:∀i j,f i j=f j i):∑i,∑j,f i j=2*PS f+∑i,f i i := …  -- left out, as it's much like another proof
lemma v0:(molecule 13 7 nuclei).potential=V 0:=by
 funext x
 --> x : Fin 13 → Space  ⊢ (molecule 13 7 nuclei).potential x = V 0 x
 simp only [molecule,V,coulomb,zero_mul,sub_zero,PS]
 --> ⊢ ∑ i, (∑ j < i, 1 / ‖x i - x j‖ - (List.map (fun n => n.1 / ‖x i - n.2‖) nuclei).sum) + nuclearRepulsion nuclei = nuclearRepulsion nuclei + ∑ i, A 0 (x i) + ∑ x_1, ∑ x_2 < x_1, G (x x_1) (x x_2)
 rw [add_comm,add_assoc,←sum_add_distrib];congr 1
 --> ⊢ … = ∑ x_1, (A 0 (x x_1) + ∑ x_2 < x_1, G (x x_1) (x x_2))
 refine sum_congr rfl fun i _=>?_
 --> i : Fin 13;  x✝ : i ∈ univ  ⊢ ∑ j < i, 1 / ‖x i - x j‖ - … = A 0 (x i) + ∑ x_1 < i, G (x i) (x x_1)
 simp [nuclei,A,av,G,nu];/-> ⊢ ∑ x_1 < i, ‖x i - x x_1‖⁻¹ - (4 / ‖x i - !₂[1.533, 0, 15]‖ + (8 / ‖x i - !₂[-1.27, 0, 15]‖ + ‖x i - !₂[4.026, 0, 15]‖⁻¹)) = -‖x i - !₂[4.026, 0, 15]‖⁻¹ + (-(8 * ‖x i - !₂[-1.27, 0, 15]‖⁻¹) + -(4 * ‖x i - !₂[1.533, 0, 15]‖⁻¹)) + ∑ x_1 < i, ‖x i - x x_1‖⁻¹ -/ ring
lemma vd (x):V 1 x=V 0 x-CC+∑i,(av (fun a=>M (x i) (nu a))-M (x i) (x i)/2)-PS fun i j=>M (x i) (x j):=by
 simp only [V,A,PS,one_mul,zero_mul,sum_sub_distrib,sum_const_zero];ring
lemma v1:(aboveSurface 1 13 7 nuclei).potential=V 1:=by
 funext x
 --> x : Fin 13 → Space  ⊢ (aboveSurface 1 13 7 nuclei).potential x = V 1 x
 change (molecule 13 7 nuclei).potential x+1*imageEnergy nuclei x=_
 --> ⊢ (molecule 13 7 nuclei).potential x + 1 * imageEnergy nuclei x = V 1 x
 have e (q:ℝ) (a b:Space):q/‖a-!₂[b 0,b 1,-b 2]‖=q*M a b:=by simp [M,G,mir,div_eq_mul_inv]
 have n:nuclei=[(4,nu 1.533),(8,nu (-1.27)),(1,nu 4.026)]:=rfl
 rw [v0,vd]
 --> ⊢ V 0 x + 1 * imageEnergy nuclei x = V 0 x - CC + ∑ i, ((av fun a => M (x i) (nu a)) - M (x i) (x i) / 2) - PS fun i j => M (x i) (x j)
 simp only [imageEnergy,e]
 --> ⊢ V 0 x + 1 * ((List.map (fun a => (List.map (fun b => a.1 * -b.1 * M a.2 b.2) (nuclei ++ List.ofFn fun i => (-1, x i))).sum) (nuclei ++ List.ofFn fun i => (-1, x i))).sum / 2) = …
 simp only [n,List.map_append,List.sum_append,List.map_ofFn,List.sum_ofFn,Function.comp_def,List.map_cons,List.map_nil,List.sum_cons,List.sum_nil,CC,av,Ms (nu _) (x _),sum_add_distrib,sum_sub_distrib,←mul_sum,←sum_div]
 rw [dbl _ fun i j=>Ms (x i) (x j)];ring
lemma i0 {f} (h:Sm f):Integrable fun x=>V 0 x*f x^2:=by
 apply h.g
 --> ⊢ Good (V 0)
 unfold V
 --> ⊢ Good fun x => nuclearRepulsion nuclei - 0 * CC + ∑ i, A 0 (x i) + PS fun i j => G (x i) (x j) - 0 * M (x i) (x j)
 simp only [A,zero_mul,sub_zero]
 --> ⊢ Good fun x => nuclearRepulsion nuclei + ∑ i, (0 - av fun a => G (x i) (nu a)) + PS fun i j => G (x i) (x j)
 exact ((gc continuous_const).add (gs fun i _=>(gc continuous_const).sub ((((g1 i _).mul 4).add ((g1 i _).mul 8)).add (g1 i _)))).add (gs fun i _=>gs fun j m=>g2 i j (mem_Iio.1 m).ne)
lemma i1 {f} (h:Sm f) (w:Wall f):Integrable fun x=>V 1 x*f x^2:=by
 have a (i a):=wi h w i (fun x=>M (x i) (nu a)) (by unfold M G;fun_prop) fun x p=>by
  --> i : Fin 13;  a : ℝ;  x : X;  p : ∀ (j : Fin 13), 0 < (x j).ofLp 2
  --> ⊢ |M (x i) (nu a)| ≤ 1 / (x i).ofLp 2
  rw [abs_of_nonneg (Mp _ _)];/-> ⊢ M (x i) (nu a) ≤ 1 / (x i).ofLp 2 -/ exact Ml (p i) (by simp [nu])
 --> a : ∀ (i : Fin 13) (a : ℝ), Integrable (fun x => M (x i) (nu a) * f x ^ 2) volume
 have mc:Continuous mir:=by unfold mir;/-> ⊢ Continuous fun x => !₂[x.ofLp 0, x.ofLp 1, -x.ofLp 2] -/ fun_prop
 have b (i j):=wi h w i (fun x=>M (x i) (x j)) (by unfold M G;fun_prop) fun x p=>by
  --> i j : Fin 13;  x : X;  p : ∀ (j : Fin 13), 0 < (x j).ofLp 2  ⊢ |M (x i) (x j)| ≤ 1 / (x i).ofLp 2
  rw [abs_of_nonneg (Mp _ _)];/-> ⊢ M (x i) (x j) ≤ 1 / (x i).ofLp 2 -/ exact Ml (p i) (by linarith [p j])
 --> b : ∀ (i j : Fin 13), Integrable (fun x => M (x i) (x j) * f x ^ 2) volume
 simp only [vd,PS,av,sub_mul,add_mul,sum_mul,mul_assoc,div_mul_eq_mul_div]
 --> ⊢ Integrable (fun x => V 0 x * f x ^ 2 - CC * f x ^ 2 + ∑ x_1, (4 * (M (x x_1) (nu 1.533) * f x ^ 2) + 8 * (M (x x_1) (nu (-1.27)) * f x ^ 2) + M (x x_1) (nu 4.026) * f x ^ 2 - M (x x_1) (x x_1) * f x ^ 2 / 2) - ∑ x_1, ∑ i < x_1, M (x x_1) (x i) * f x ^ 2) volume
 exact (((i0 h).sub (h.i.const_mul _)).add (integrable_finset_sum _ fun i _=>((((a i _).const_mul 4).add ((a i _).const_mul 8)).add (a i _)).sub ((b i i).div_const 2))).sub (integrable_finset_sum _ fun i _=>integrable_finset_sum _ fun j _=>b i j)
lemma cc:2.8075≤ CC∧CC≤ 2.8076:=by
 have k (a b l u:ℝ) (h:0<l∧0<u∧l^2≤ (a-b)^2+900∧(a-b)^2+900≤ u^2):1/u≤ M (nu a) (nu b)∧M (nu a) (nu b)≤ 1/l:=by
  have e:‖nu a-mir (nu b)‖^2=(a-b)^2+900:=by rw [nm];simp [nu];/-> ⊢ (15 + 15) ^ 2 = 900 -/ norm_num
  rw [←e] at h
  --> h : 0 < l ∧ 0 < u ∧ l ^ 2 ≤ ‖nu a - mir (nu b)‖ ^ 2 ∧ ‖nu a - mir (nu b)‖ ^ 2 ≤ u ^ 2
  have p:=le_of_sq_le_sq h.2.2.1 (norm_nonneg _)
  --> p : l ≤ ‖nu a - mir (nu b)‖
  exact ⟨one_div_le_one_div_of_le (h.1.trans_le p) (le_of_sq_le_sq h.2.2.2 h.2.1.le),one_div_le_one_div_of_le h.1 p⟩
 have d (a):M (nu a) (nu a)=1/30:=by have:=k a a 30 30 (by norm_num);/-> this : 1 / 30 ≤ M (nu a) (nu a) ∧ M (nu a) (nu a) ≤ 1 / 30 -/ exact le_antisymm this.2 this.1
 have a:=k 1.533 (-1.27) 30.1306 30.1307 (by norm_num)
 --> a : 1 / 30.1307 ≤ M (nu 1.533) (nu (-1.27)) ∧ M (nu 1.533) (nu (-1.27)) ≤ 1 / 30.1306
 have b:=k 1.533 4.026 30.1034 30.1035 (by norm_num)
 --> b : 1 / 30.1035 ≤ M (nu 1.533) (nu 4.026) ∧ M (nu 1.533) (nu 4.026) ≤ 1 / 30.1034
 have c:=k (-1.27) 4.026 30.4638 30.4639 (by norm_num)
 --> c : 1 / 30.4639 ≤ M (nu (-1.27)) (nu 4.026) ∧ M (nu (-1.27)) (nu 4.026) ≤ 1 / 30.4638
 simp only [CC,av,d,Ms (nu 4.026) (nu 1.533),Ms (nu 4.026) (nu (-1.27)),Ms (nu (-1.27)) (nu 1.533)]
 constructor <;> linarith [a.1,a.2,b.1,b.2,c.1,c.2]
def Cut.p (C:Cut) (x:Space):=C.c true (x 2)^2
lemma Cut.t (C:Cut) (x:Space):C.c false (x 2)^2=1-C.p x:=eq_sub_of_add_eq' (C.n _)
lemma Cut.b (C:Cut) (x):0≤ C.p x∧0≤ 1-C.p x:=⟨sq_nonneg _,C.t x ▸ sq_nonneg _⟩
def BB (C:Cut) (k:ℝ) (x y:Space):=C.p x*C.p y*(G x y-k*M x y)+(1-C.p x)*(1-C.p y)*(G x y/10000)+1/1000000
lemma ex (C:Cut) (k:ℝ) (hk:k=0∨k=1) (R x) (h:Box R x):∑S,C.w S x*V k (Q R S x)≤ nuclearRepulsion nuclei-k*CC+∑i,(C.p (x i)*A k (x i)+13/1000000)+PS fun i j=>BB C k (x i) (x j):=by
 let s:Bool→ℝ:=fun b=>if b then 1 else 0
 let t:Bool→ℝ:=fun b=>if b then 0 else 1
 have qt (y):qq R true y=y:=by simp [qq,la]
 have far (i):R+1000000≤ qq R false (x i) 2:=by simp [qq,la];/-> ⊢ R + 1000000 ≤ 10000 * (x i).ofLp 2 + (10001 * R + 1000000) -/ linarith [(abs_le.1 (h i)).1]
 have a (i b):A k (qq R b (x i))≤ s b*A k (x i)+13/1000000:=by
  cases b;swap
  --> ⊢ A k (qq R true (x i)) ≤ s true * A k (x i) + 13 / 1000000
  · norm_num [qt,s]
  --> ⊢ A k (qq R false (x i)) ≤ s false * A k (x i) + 13 / 1000000
  have m (a):M (qq R false (x i)) (nu a)≤ 1/1000000:=Ml (by norm_num) (by change _≤ _+(15:ℝ);/-> a : ℝ  ⊢ 1000000 ≤ (qq R false (x i)).ofLp 2 + 15 -/ linarith [far i,h i,abs_nonneg (x i 2)])
  have g (a):=Gp (qq R false (x i)) (nu a)
  --> g : ∀ (a : ℝ), 0 ≤ G (qq R false (x i)) (nu a)
  rw [show s false=0 from rfl,zero_mul];simp only [A,av]
  --> ⊢ k * (4 * M (qq R false (x i)) (nu 1.533) + 8 * M (qq R false (x i)) (nu (-1.27)) + M (qq R false (x i)) (nu 4.026) - M (qq R false (x i)) (qq R false (x i)) / 2) - (4 * G (qq R false (x i)) (nu 1.533) + 8 * G (qq R false (x i)) (nu (-1.27)) + G (qq R false (x i)) (nu 4.026)) ≤ 0 + 13 / 1000000
  rcases hk with rfl|rfl <;> linarith [m 1.533,m (-1.27),m 4.026,g 1.533,g (-1.27),g 4.026,Mp (qq R false (x i)) (qq R false (x i))]
 have gf (i j):G (qq R false (x i)) (x j)≤ 1/1000000:=one_div_le_one_div_of_le (by norm_num) (by linarith [far i,(abs_le.1 (h j)).2,(abs_le.1 (nz (qq R false (x i)) (x j))).2])
 have dr (x y):G x y-k*M x y≤ G x y:=by rcases hk with rfl|rfl <;> linarith [Mp x y]
 have b (i j b c):G (qq R b (x i)) (qq R c (x j))-k*M (qq R b (x i)) (qq R c (x j))≤ s b*s c*(G (x i) (x j)-k*M (x i) (x j))+t b*t c*(G (x i) (x j)/10000)+1/1000000:=by
  cases b <;> cases c
  --> ⊢ G (qq R false (x i)) (qq R false (x j)) - k * M (qq R false (x i)) (qq R false (x j)) ≤ s false * s false * (G (x i) (x j) - k * M (x i) (x j)) + t false * t false * (G (x i) (x j) / 10000) + 1 / 1000000
  · refine (dr _ _).trans ?_;/-> ⊢ G (qq R false (x i)) (qq R false (x j)) ≤ s false * s false * (G (x i) (x j) - k * M (x i) (x j)) + t false * t false * (G (x i) (x j) / 10000) + 1 / 1000000 -/ simp [s,t,G,qq,la,←smul_sub,norm_smul,div_eq_mul_inv]
  --> ⊢ G (qq R false (x i)) (qq R true (x j)) - k * M (qq R false (x i)) (qq R true (x j)) ≤ s false * s true * (G (x i) (x j) - k * M (x i) (x j)) + t false * t true * (G (x i) (x j) / 10000) + 1 / 1000000
  · refine (dr _ _).trans ?_;/-> ⊢ G (qq R false (x i)) (qq R true (x j)) ≤ s false * s true * (G (x i) (x j) - k * M (x i) (x j)) + t false * t true * (G (x i) (x j) / 10000) + 1 / 1000000 -/ simpa [s,t,qt] using gf i j
  --> ⊢ G (qq R true (x i)) (qq R false (x j)) - k * M (qq R true (x i)) (qq R false (x j)) ≤ s true * s false * (G (x i) (x j) - k * M (x i) (x j)) + t true * t false * (G (x i) (x j) / 10000) + 1 / 1000000
  · refine (dr _ _).trans ?_;/-> ⊢ G (qq R true (x i)) (qq R false (x j)) ≤ s true * s false * (G (x i) (x j) - k * M (x i) (x j)) + t true * t false * (G (x i) (x j) / 10000) + 1 / 1000000 -/ simpa [s,t,qt,G,norm_sub_rev] using gf j i
  --> ⊢ G (qq R true (x i)) (qq R true (x j)) - k * M (qq R true (x i)) (qq R true (x j)) ≤ s true * s true * (G (x i) (x j) - k * M (x i) (x j)) + t true * t true * (G (x i) (x j) / 10000) + 1 / 1000000
  · norm_num [s,t,qt]
 have u (S:Sec):V k (Q R S x)≤ _:=add_le_add (add_le_add (le_refl (nuclearRepulsion nuclei-k*CC)) (sum_le_sum (s:=univ) fun i _=>a i (S i))) (sum_le_sum (s:=univ) fun i _=>sum_le_sum (s:=Iio i) fun j _=>b i j (S i) (S j))
 --> u : ∀ (S : Sec), V k (Q R S x) ≤ nuclearRepulsion nuclei - k * CC + ∑ i, (s (S i) * A k (x i) + 13 / 1000000) + ∑ i, ∑ i_1 < i, (s (S i) * s (S i_1) * (G (x i) (x i_1) - k * M (x i) (x i_1)) + t (S i) * t (S i_1) * (G (x i) (x i_1) / 10000) + 1 / 1000000)
 refine (sum_le_sum fun S _=>mul_le_mul_of_nonneg_left (u S) (show 0≤ C.w S x from prod_nonneg fun _ _=>sq_nonneg _)).trans (le_of_eq ?_)
 --> ⊢ ∑ i, C.w i x * (nuclearRepulsion nuclei - k * CC + ∑ i_1, (s (i i_1) * A k (x i_1) + 13 / 1000000) + ∑ i_1, ∑ i_2 < i_1, (s (i i_1) * s (i i_2) * (G (x i_1) (x i_2) - k * M (x i_1) (x i_2)) + t (i i_1) * t (i i_2) * (G (x i_1) (x i_2) / 10000) + 1 / 1000000)) = …
 have ad (f g:Sec→ℝ):∑S,C.w S x*(f S+g S)=∑S,C.w S x*f S+∑S,C.w S x*g S:=by simp only [mul_add,sum_add_distrib]
 have co (c:ℝ):∑S,C.w S x*c=c:=by rw [←sum_mul,m0,one_mul]
 have mu (f:Sec→ℝ) (c:ℝ):∑S,C.w S x*(f S*c)=(∑S,C.w S x*f S)*c:=by simp only [sum_mul,mul_assoc]
 have su (r:Finset (Fin 13)) (f:Fin 13→Sec→ℝ):∑S,C.w S x*∑i∈r,f i S=∑i∈r,∑S,C.w S x*f i S:=by simp only [mul_sum];/-> ⊢ ∑ x_1, ∑ i ∈ r, C.w x_1 x * f i x_1 = ∑ i ∈ r, ∑ S, C.w S x * f i S -/ exact sum_comm
 rw [ad,ad,co,su,su]
 --> ⊢ nuclearRepulsion nuclei - k * CC + ∑ i, ∑ S, C.w S x * (s (S i) * A k (x i) + 13 / 1000000) + ∑ i, ∑ S, C.w S x * ∑ i_1 < i, (s (S i) * s (S i_1) * (G (x i) (x i_1) - k * M (x i) (x i_1)) + t (S i) * t (S i_1) * (G (x i) (x i_1) / 10000) + 1 / 1000000) = …
 refine congrArg₂ _ (congrArg _ (sum_congr rfl fun i _=>?_)) (sum_congr rfl fun i _=>?_)
 --> i : Fin 13;  x✝ : i ∈ univ
 --> ⊢ ∑ S, C.w S x * (s (S i) * A k (x i) + 13 / 1000000) = C.p (x i) * A k (x i) + 13 / 1000000
 · rw [ad,co,mu,m1];/-> ⊢ (∑ b, C.c b ((x i).ofLp 2) ^ 2 * s b) * A k (x i) + 13 / 1000000 = C.p (x i) * A k (x i) + 13 / 1000000 -/ simp [s,Cut.p]
 --> i : Fin 13;  x✝ : i ∈ univ  ⊢ … = ∑ j < i, (fun i j => BB C k (x i) (x j)) i j
 rw [su];refine sum_congr rfl fun j m=>?_
 --> j : Fin 13;  m : j ∈ Iio i
 --> ⊢ ∑ S, C.w S x * (s (S i) * s (S j) * (G (x i) (x j) - k * M (x i) (x j)) + t (S i) * t (S j) * (G (x i) (x j) / 10000) + 1 / 1000000) = (fun i j => BB C k (x i) (x j)) i j
 have n:=(mem_Iio.1 m).ne'
 --> n : i ≠ j
 rw [ad,ad,co,mu,m2 C x i j n,mu,m2 C x i j n];/-> ⊢ ((∑ b, C.c b ((x i).ofLp 2) ^ 2 * s b) * ∑ b, C.c b ((x j).ofLp 2) ^ 2 * s b) * (G (x i) (x j) - k * M (x i) (x j)) + ((∑ b, C.c b ((x i).ofLp 2) ^ 2 * t b) * ∑ b, C.c b ((x j).ofLp 2) ^ 2 * t b) * (G (x i) (x j) / 10000) + 1 / 1000000 = (fun i j => BB C k (x i) (x j)) i j -/ simp [s,t,BB,C.t,Cut.p]
lemma point (C:Cut) (k l c:ℝ) (hk:k=0∨k=1) (R x) (h:Box R x) (g:Fin 13→ℝ)
 (b:∀i j,j≠i→BB C k (x i) (x j)≤ G (x i) (x j)-l*M (x i) (x j)+(g i+g j))
 (a:∀i,C.p (x i)*A k (x i)+(C.e (x i 2)-(1-C.p (x i))*H l false (x i 2))+12*g i≤ A l (x i)+c):
 (∑S,C.w S x*V k (Q R S x))+∑i,(C.e (x i 2)-C.c false (x i 2)^2*H l false (x i 2))≤ V l x+(l-k)*CC+13*c+0.00017:=by
 have e:=ex C k hk R x h
 --> e : ∑ S, C.w S x * V k (Q R S x) ≤ nuclearRepulsion nuclei - k * CC + ∑ i, (C.p (x i) * A k (x i) + 13 / 1000000) + PS fun i j => BB C k (x i) (x j)
 have a:=sum_le_sum (s:=univ) fun i _=>a i
 --> a : ∑ i, (… + 12 * g i) ≤ ∑ i, (A l (x i) + c)
 have b:=sum_le_sum (s:=univ) fun i _=>sum_le_sum fun j m=>b i j (mem_Iio.1 m).ne
 --> b : ∑ i, ∑ i_1 < i, BB C k (x i) (x i_1) ≤ ∑ i, ∑ i_1 < i, (G (x i) (x i_1) - l * M (x i) (x i_1) + (g i + g i_1))
 have d:=dbl (fun i j=>g i+g j) fun _ _=>add_comm _ _
 --> d : ∑ i, ∑ j, (g i + g j) = (2 * PS fun i j => g i + g j) + ∑ i, (g i + g i)
 simp only [V,PS,C.t,sum_add_distrib,sum_const,card_univ,Fintype.card_fin,nsmul_eq_mul,←mul_sum,Nat.cast_ofNat] at e a b d ⊢
 --> e : ∑ x_1, C.w x_1 x * (nuclearRepulsion nuclei - k * CC + ∑ i, A k (Q R x_1 x i) + ∑ x_2, ∑ x_3 < x_2, (G (Q R x_1 x x_2) (Q R x_1 x x_3) - k * M (Q R x_1 x x_2) (Q R x_1 x x_3))) ≤ nuclearRepulsion nuclei - k * CC + (∑ x_1, C.p (x x_1) * A k (x x_1) + 13 * (13 / 1000000)) + ∑ x_1, ∑ x_2 < x_1, BB C k (x x_1) (x x_2)
 --> a : ∑ x_1, C.p (x x_1) * A k (x x_1) + ∑ x_1, (C.e ((x x_1).ofLp 2) - (1 - C.p (x x_1)) * H l false ((x x_1).ofLp 2)) + 12 * ∑ i, g i ≤ ∑ x_1, A l (x x_1) + 13 * c
 --> b : … ≤ ∑ x_1, ∑ x_2 < x_1, (G (x x_1) (x x_2) - l * M (x x_1) (x x_2)) + (∑ x, ↑(#(Iio x)) * g x + ∑ x, ∑ x < x, g x)
 --> d : 13 * ∑ x, g x + 13 * ∑ x, g x = 2 * (∑ x, ↑(#(Iio x)) * g x + ∑ x, ∑ x < x, g x) + (∑ x, g x + ∑ x, g x)
 --> ⊢ ∑ x_1, C.w x_1 x * (nuclearRepulsion nuclei - k * CC + ∑ i, A k (Q R x_1 x i) + ∑ x_2, ∑ x_3 < x_2, (G (Q R x_1 x x_2) (Q R x_1 x x_3) - k * M (Q R x_1 x x_2) (Q R x_1 x x_3))) + ∑ x_1, (C.e ((x x_1).ofLp 2) - (1 - C.p (x x_1)) * H l false ((x x_1).ofLp 2)) ≤ nuclearRepulsion nuclei - l * CC + ∑ i, A l (x i) + ∑ x_1, ∑ x_2 < x_1, (G (x x_1) (x x_2) - l * M (x x_1) (x x_2)) + (l - k) * CC + 13 * c + 17e-5
 linarith
def dd (z:ℝ):=15+5*z-327/500*z^2+107/5000*z^3
def nn (z:ℝ):=dd z^2+(15-z)^2
def ww (z:ℝ):=dd z+(15-z)*(5-327/250*z+321/5000*z^2)
lemma np (z):0<nn z:=by
 by_cases h:15=z
 --> h : 15 = z
 · subst h;/-> ⊢ 0 < nn 15 -/ norm_num [nn,dd]
 --> h : ¬15 = z
 have:=sub_ne_zero.2 h;unfold nn;/-> this : 15 - z ≠ 0  ⊢ 0 < dd z ^ 2 + (15 - z) ^ 2 -/ positivity
def CL:Cut where
 c b z:=(bif b then dd z^2-(15-z)^2 else 2*dd z*(15-z))/nn z
 s b:=by cases b <;> exact ContDiff.div (by simp only [cond,dd];fun_prop) (by unfold nn dd;fun_prop) fun z=>(np z).ne'
 n z:=by have:=np z;simp only [cond];field_simp;unfold nn;/-> this : 0 < nn z  ⊢ (dd z ^ 2 - (15 - z) ^ 2) ^ 2 + dd z ^ 2 * (15 - z) ^ 2 * 2 ^ 2 = (dd z ^ 2 + (15 - z) ^ 2) ^ 2 -/ ring
lemma cle (z):CL.e z=2*ww z^2/nn z^2:=by
 have i:=hasDerivAt_id' z
 --> i : HasDerivAt (fun x => x) 1 z
 have d:HasDerivAt dd _ z:=(((i.const_mul 5).const_add 15).fun_sub ((i.fun_pow 2).const_mul (327/500))).fun_add ((i.fun_pow 3).const_mul (107/5000))
 --> d : HasDerivAt dd (5 * 1 - 327 / 500 * (↑2 * z ^ (2 - 1) * 1) + 107 / 5000 * (↑3 * z ^ (3 - 1) * 1)) z
 have m:=i.const_sub 15
 --> m : HasDerivAt (fun x => 15 - x) (-1) z
 have n:HasDerivAt nn _ z:=(d.fun_pow 2).fun_add (m.fun_pow 2)
 --> n : HasDerivAt nn (↑2 * dd z ^ (2 - 1) * (5 * 1 - 327 / 500 * (↑2 * z ^ (2 - 1) * 1) + 107 / 5000 * (↑3 * z ^ (3 - 1) * 1)) + ↑2 * (15 - z) ^ (2 - 1) * -1) z
 have a:HasDerivAt (CL.c true) _ z:=((d.fun_pow 2).fun_sub (m.fun_pow 2)).fun_div n (np z).ne'
 --> a : HasDerivAt (CL.c true) (((↑2 * dd z ^ (2 - 1) * (5 * 1 - 327 / 500 * (↑2 * z ^ (2 - 1) * 1) + 107 / 5000 * (↑3 * z ^ (3 - 1) * 1)) - ↑2 * (15 - z) ^ (2 - 1) * -1) * nn z - (dd z ^ 2 - (15 - z) ^ 2) * (↑2 * dd z ^ (2 - 1) * (5 * 1 - 327 / 500 * (↑2 * z ^ (2 - 1) * 1) + 107 / 5000 * (↑3 * z ^ (3 - 1) * 1)) + ↑2 * (15 - z) ^ (2 - 1) * -1)) / nn z ^ 2) z
 have b:HasDerivAt (CL.c false) _ z:=((d.const_mul 2).fun_mul m).fun_div n (np z).ne'
 --> b : HasDerivAt (CL.c false) (((2 * (5 * 1 - 327 / 500 * (↑2 * z ^ (2 - 1) * 1) + 107 / 5000 * (↑3 * z ^ (3 - 1) * 1)) * (15 - z) + 2 * dd z * -1) * nn z - 2 * dd z * (15 - z) * (↑2 * dd z ^ (2 - 1) * (5 * 1 - 327 / 500 * (↑2 * z ^ (2 - 1) * 1) + 107 / 5000 * (↑3 * z ^ (3 - 1) * 1)) + ↑2 * (15 - z) ^ (2 - 1) * -1)) / nn z ^ 2) z
 have:=np z
 --> this : 0 < nn z
 rw [Cut.e,a.deriv,b.deriv];norm_num;field_simp;unfold nn ww dd;ring
def tt (z:ℝ):=(2*dd z*(15-z)/nn z)^2
def sg (z:ℝ):=2333/10000-3*(1-tt z)^2/z-(1-tt z)/(4*z)-63/2000*tt z-2*ww z^2/nn z^2
def yy (z:ℝ):=157/500*(z-1/200)
def pp (z:ℝ):=(15+z^2/30)/(15-z)
def ho:List ℕ→ℝ→ℝ→ℝ
 | [],_,_=>0
 |a::l,u,v=>a*v^l.length+u*ho l u v
lemma hp (l u v) (a:0≤ u) (b:0≤ v):0≤ ho l u v:=by induction l <;> simp only [ho] <;> positivity
def pL0 (z:ℝ):ℝ:=([0, 4994561250, 6867180000, 3414770136, -9890682957/4, -3989340693027/10000, 17219814605667/50000, -112645290651309/625000… (a table of numbers)
lemma pl1 (z:ℝ) (a:0≤ z) (b:z≤ 1):0≤ pL0 z:=by
 have k (u v:ℝ) (hu:0≤ u) (hv:0≤ v):=hp [0, 19510004882812500000000000000000000000000000, 495065039062500000000000000000000000000000000, 6015073496625000000000000000000000000000000000, 46558753055674804687500000000000000000000000000, 257697150407509559765625000000000000000000000000, 1085271723199623278671875000000000000000000000000, 3613057911405365766603750000000000000000000000000, 9752297785468059371882882812500000000000000000000, 21717812084797919472717785234375000000000000000000, 40393779493317187919402387450000000000000000000000, 63282413444623519447118094413825000000000000000000, 83973772198553782389801703324596250000000000000000, 94683791620931339317180992278918185000000000000000, 90808936837756651839390523496974958000000000000000, 74004353204113959516644732410501150631000000000000, 51084050475814441363323755996651153996550000000000, 29702346984894980224249980809121968878237300000000, 14424082215291530206305981986412257122338960000000, 5779024413219130619638858884937701789790184000000, 1877108169774624762764223168302066096311669200000, 481920304404449372238094364838034048452325100000, 94120346654546545194063439922598594539517912000, 13139671257605197212601475995699248411863796400, 1167984603929414722866894166422275350690695260, 49674971828090277248697053051772774643606793] u v hu hv
 have:=k (z-0) (1-z) (by linarith) (by linarith)
 refine (div_nonneg this (show (0:ℝ)≤ 3906250000000000000000000000000000 by norm_num)).trans (le_of_eq ?_)
 simp only [ho,pL0,List.length,Nat.cast_ofNat,Nat.cast_zero,Nat.reduceAdd,List.foldr];ring
lemma pl2 (z:ℝ) (a:1≤ z) (b:z≤ 3):0≤ pL0 z := …  -- left out, as it's much like another proof
lemma pl3 (z:ℝ) (a:3≤ z) (b:z≤ 7):0≤ pL0 z := …  -- left out, as it's much like another proof
lemma pl4 (z:ℝ) (a:7≤ z) (b:z≤ 11):0≤ pL0 z := …  -- left out, as it's much like another proof
lemma pl5 (z:ℝ) (a:11≤ z) (b:z≤ 13):0≤ pL0 z := …  -- left out, as it's much like another proof
lemma pl6 (z:ℝ) (a:13≤ z) (b:z≤ 15):0≤ pL0 z := …  -- left out, as it's much like another proof
lemma pl7 (z:ℝ) (a:11≤ z) (b:z≤ 15):0≤ pL0 z:=(le_total z (13)).elim (pl5 z a) fun h=>pl6 z h b
lemma pl8 (z:ℝ) (a:7≤ z) (b:z≤ 15):0≤ pL0 z:=(le_total z (11)).elim (pl4 z a) fun h=>pl7 z h b
lemma pl9 (z:ℝ) (a:15≤ z) :0≤ pL0 z := …  -- left out, as it's much like another proof
lemma pl10 (z:ℝ) (a:7≤ z) :0≤ pL0 z:=(le_total z (15)).elim (pl8 z a) fun h=>pl9 z h
lemma pl11 (z:ℝ) (a:3≤ z) :0≤ pL0 z:=(le_total z (7)).elim (pl3 z a) fun h=>pl10 z h
lemma pl12 (z:ℝ) (a:1≤ z) :0≤ pL0 z:=(le_total z (3)).elim (pl2 z a) fun h=>pl11 z h
lemma pl13 (z:ℝ) (a:0≤ z) :0≤ pL0 z:=(le_total z (1)).elim (pl1 z a) fun h=>pl12 z h
lemma L0 (z:ℝ) (a:0<z):0≤ sg z:=by
 have :=np z
 --> this : 0 < nn z
 refine (div_nonneg (pl13 z (by linarith)) (show (0:ℝ)≤ z*nn z^4 by positivity)).trans (le_of_eq ?_)
 --> ⊢ pL0 z / (z * nn z ^ 4) = sg z
 generalize e:pL0 z=r
 --> r : ℝ;  e : pL0 z = r  ⊢ r / (z * nn z ^ 4) = sg z
 try simp only [sg,tt,pp]
 --> ⊢ r / (z * nn z ^ 4) = 2333 / 10000 - 3 * (1 - (2 * dd z * (15 - z) / nn z) ^ 2) ^ 2 / z - (1 - (2 * dd z * (15 - z) / nn z) ^ 2) / (4 * z) - 63 / 2000 * (2 * dd z * (15 - z) / nn z) ^ 2 - 2 * ww z ^ 2 / nn z ^ 2
 field_simp
 --> ⊢ r * 10000 * 4 * 2000 = ((z * nn z ^ 4 * 2333 - 10000 * 3 * (nn z ^ 2 - 2 ^ 2 * dd z ^ 2 * (15 - z) ^ 2) ^ 2) * 4 - nn z ^ 2 * 10000 * (nn z ^ 2 - 2 ^ 2 * dd z ^ 2 * (15 - z) ^ 2)) * 2000 - z * nn z ^ 2 * 10000 * 2 ^ 2 * dd z ^ 2 * (15 - z) ^ 2 * 4 * 63 - z * nn z ^ 2 * 10000 * 2 * 4 * 2000 * ww z ^ 2
 rw [←e]
 --> ⊢ pL0 z * 10000 * 4 * 2000 = …
 simp only [pL0,List.foldr,nn,ww,dd,yy];ring
def pL1 (z:ℝ):ℝ:=([0, 1123776281250/13, 478953000000/13, 905483719350/13, -994705865325/52, -15800393093643/5200, 98558223589503/26000, -111… (a table of numbers)
lemma pl14 (z:ℝ) (a:0≤ z) (b:z≤ 15/2):0≤ pL1 z:=by
 have k (u v:ℝ) (hu:0≤ u) (hv:0≤ v):=hp [0, 10044038719733760000000000000000, 293250746244136960000000000000000, 4522186926413630668800000000000000, 45734099567366058803200000000000000, 326961963077194708156416000000000000, 1736869222398496602062848000000000000, 7142132601132469004512788480000000000, 23498381228528103353881722880000000000, 63385582476872937841763549184000000000, 142398497067977758465210502348800000000, 268686013869897843963361950171136000000, 427296622226391234690591206932480000000, 573198960831404579195833642249093120000, 648303549224032558579793570824192000000, 617560283349366043184043426157743308800, 494627014521832676903532074201409126400, 332245885820200052672475880892624797696, 186438921112958684530716839081863020544, 86897419550992918097404717591675469824, 33361425093147699017201510698280239104, 10424636195550032669756530243981625344, 2606278660953279523750990780175542272, 508481721132007858454835550825459456, 74532917823164350730759513538132576, 7714980297923299688178825660915196, 502441915127729776280931189975456, 15472206638028292249249372282957] u v hu hv
 have:=k (z-0) (15/2-z) (by linarith) (by linarith)
 refine (div_nonneg this (show (0:ℝ)≤ 6557898902343750000000000000000000000000000 by norm_num)).trans (le_of_eq ?_)
 simp only [ho,pL1,List.length,Nat.cast_ofNat,Nat.cast_zero,Nat.reduceAdd,List.foldr];ring
lemma pl15 (z:ℝ) (a:15/2≤ z) (b:z≤ 45/4):0≤ pL1 z:=by
 have k (u v:ℝ) (hu:0≤ u) (hv:0≤ v):=hp [2076644422102675785414260453244661661696, 50385792944952009124090111334987757256704, 583887774285547254911219758593584987635712, 4301099737727239790606539242740109419741184, 22612762451128172965922282085958699106435072, 90310677387038765373727432381868611366551552, 284724732232572521405569541238663003024392192, 726927635496787180225344947428754846505762816, 1529676255714983314050893324396978348473450496, 2686168248578116136141803608196046806509682688, 3970387400342464191343679004507749148340649984, 4967842477217071993383804542132836247726784512, 5278976118868698725909618575316002442475339776, 4769171283429795832370357217067280109222821888, 3659297219947505562057732749662244936243707904, 2376937287533725509359616699831643083091460096, 1299776068713332239805681507759409175755610112, 593389647069514728754137525952406141026774016, 223628144771312194731684396660310637210534400, 68609600638141298396002652798787897230762240, 16910312137674923327921305781142013580237568, 3352694828389619191107640493543714767828352, 566865210525786914512360584863353675281216, 95959084041461006693832924020563328112032, 17774930125484669560093797410412984177096, 2925317606057977094962178334050816221604, 318449374371358818354891071768701891878, 16077504359316248385122712004636188339] u v hu hv
 have:=k (z-15/2) (45/4-z) (by linarith) (by linarith)
 refine (div_nonneg this (show (0:ℝ)≤ 6557898902343750000000000000000000000000000 by norm_num)).trans (le_of_eq ?_)
 simp only [ho,pL1,List.length,Nat.cast_ofNat,Nat.cast_zero,Nat.reduceAdd,List.foldr];ring
lemma pl16 (z:ℝ) (a:45/4≤ z) (b:z≤ 15):0≤ pL1 z := …  -- left out, as it's much like another proof
lemma pl17 (z:ℝ) (a:15/2≤ z) (b:z≤ 15):0≤ pL1 z:=(le_total z (45/4)).elim (pl15 z a) fun h=>pl16 z h b
lemma pl18 (z:ℝ) (a:0≤ z) (b:z≤ 15):0≤ pL1 z:=(le_total z (15/2)).elim (pl14 z a) fun h=>pl17 z h b
lemma L1 (z:ℝ) (a:0<z) (b:z≤ 15):0≤ (15-z)*(sg z/13+1/(15+z))-tt z:=by
 have :=np z
 --> this : 0 < nn z
 refine (div_nonneg (pl18 z (by linarith) (by linarith)) (show (0:ℝ)≤ z*nn z^4*(15+z) by positivity)).trans (le_of_eq ?_)
 --> ⊢ pL1 z / (z * nn z ^ 4 * (15 + z)) = (15 - z) * (sg z / 13 + 1 / (15 + z)) - tt z
 generalize e:pL1 z=r
 --> r : ℝ;  e : pL1 z = r  ⊢ r / (z * nn z ^ 4 * (15 + z)) = (15 - z) * (sg z / 13 + 1 / (15 + z)) - tt z
 try simp only [sg,tt,pp]
 --> ⊢ r / (z * nn z ^ 4 * (15 + z)) = (15 - z) * ((2333 / 10000 - 3 * (1 - (2 * dd z * (15 - z) / nn z) ^ 2) ^ 2 / z - (1 - (2 * dd z * (15 - z) / nn z) ^ 2) / (4 * z) - 63 / 2000 * (2 * dd z * (15 - z) / nn z) ^ 2 - 2 * ww z ^ 2 / nn z ^ 2) / 13 + 1 / (15 + z)) - (2 * dd z * (15 - z) / nn z) ^ 2
 field_simp
 rw [←e]
 simp only [pL1,List.foldr,nn,ww,dd,yy];ring
def pL2 (z:ℝ):ℝ:=([0, -17116213781250/13, -18603715500000/13, -7214322619350/13, 1171736225325/52, 202429981121643/5200, -23323184749503/260… (a table of numbers)
lemma pl19 (z:ℝ) (a:15≤ z) (b:z≤ 19):0≤ pL2 z := …  -- left out, as it's much like another proof
lemma pl20 (z:ℝ) (a:19≤ z) (b:z≤ 23):0≤ pL2 z := …  -- left out, as it's much like another proof
lemma pl21 (z:ℝ) (a:15≤ z) (b:z≤ 23):0≤ pL2 z:=(le_total z (19)).elim (pl19 z a) fun h=>pl20 z h b
lemma pl22 (z:ℝ) (a:23≤ z) (b:z≤ 31):0≤ pL2 z := …  -- left out, as it's much like another proof
lemma pl23 (z:ℝ) (a:15≤ z) (b:z≤ 31):0≤ pL2 z:=(le_total z (23)).elim (pl21 z a) fun h=>pl22 z h b
lemma pl24 (z:ℝ) (a:31≤ z) :0≤ pL2 z := …  -- left out, as it's much like another proof
lemma pl25 (z:ℝ) (a:15≤ z) :0≤ pL2 z:=(le_total z (31)).elim (pl23 z a) fun h=>pl24 z h
lemma L2 (z:ℝ) (a:0<z) (b:15≤ z):0≤ (z-15)*(sg z/13+1/(15+z))-tt z := …  -- left out, as it's much like another proof
def pU0 (z:ℝ):ℝ:=([6/5, -24335911263672908769143928168551/22500000000000000000000000000000, -23600746313862629027729860332551/67500000000000… (a table of numbers)
lemma pl26 (z:ℝ) (a:1/200≤ z) (b:z≤ 1003/800):0≤ pU0 z := …  -- left out, as it's much like another proof
lemma pl27 (z:ℝ) (a:1003/800≤ z) (b:z≤ 5011/3200):0≤ pU0 z := …  -- left out, as it's much like another proof
lemma pl28 (z:ℝ) (a:5011/3200≤ z) (b:z≤ 601/320):0≤ pU0 z := …  -- left out, as it's much like another proof
lemma pl29 (z:ℝ) (a:1003/800≤ z) (b:z≤ 601/320):0≤ pU0 z:=(le_total z (5011/3200)).elim (pl27 z a) fun h=>pl28 z h b
lemma pl30 (z:ℝ) (a:601/320≤ z) (b:z≤ 1001/400):0≤ pU0 z := …  -- left out, as it's much like another proof
lemma pl31 (z:ℝ) (a:1003/800≤ z) (b:z≤ 1001/400):0≤ pU0 z:=(le_total z (601/320)).elim (pl29 z a) fun h=>pl30 z h b
lemma pl32 (z:ℝ) (a:1/200≤ z) (b:z≤ 1001/400):0≤ pU0 z:=(le_total z (1003/800)).elim (pl26 z a) fun h=>pl31 z h b
lemma pl33 (z:ℝ) (a:1001/400≤ z) (b:z≤ 5):0≤ pU0 z := …  -- left out, as it's much like another proof
lemma pl34 (z:ℝ) (a:1/200≤ z) (b:z≤ 5):0≤ pU0 z:=(le_total z (1001/400)).elim (pl32 z a) fun h=>pl33 z h b
lemma U0 (z:ℝ) (a:1/200<z) (b:z<5):0≤ 27/25-(1-((yy z-yy z^3/6)^2-1/1000))*pp z-((yy z-yy z^3/6)^2-1/1000)*(8-3*pp z)/5:=by
 have :0<15-z:=by linarith
 refine (div_nonneg (pl34 z (by linarith) (by linarith)) (show (0:ℝ)≤ 15-z by positivity)).trans (le_of_eq ?_)
 --> ⊢ pU0 z / (15 - z) = …
 generalize e:pU0 z=r
 --> r : ℝ;  e : pU0 z = r  ⊢ r / (15 - z) = …
 try simp only [sg,tt,pp]
 --> ⊢ r / (15 - z) = 27 / 25 - … * ((15 + z ^ 2 / 30) / (15 - z)) - … * (8 - 3 * ((15 + z ^ 2 / 30) / (15 - z))) / 5
 field_simp
 --> ⊢ r * 25 * 6 ^ 2 * 1000 * 30 * 5 = ((15 - z) * 27 * 6 ^ 2 * 1000 * 30 - 25 * (6 ^ 2 * 1000 - (yy z ^ 2 * (6 - yy z ^ 2) ^ 2 * 1000 - 6 ^ 2)) * (15 * 30 + z ^ 2)) * 5 - 25 * (yy z ^ 2 * (6 - yy z ^ 2) ^ 2 * 1000 - 6 ^ 2) * ((15 - z) * 30 * 8 - (15 * 30 + z ^ 2) * 3)
 rw [←e]
 --> ⊢ pU0 z * 25 * 6 ^ 2 * 1000 * 30 * 5 = …
 simp only [pU0,List.foldr,nn,ww,dd,yy];ring
def pU1 (z:ℝ):ℝ:=([479317685990214733386265364797531/400000000000000000000000000000000, -19486256488737505612100459245342093/180000000000000… (a table of numbers)
lemma pl35 (z:ℝ) (a:1/200≤ z) (b:z≤ 1001/400):0≤ pU1 z := …  -- left out, as it's much like another proof
lemma pl36 (z:ℝ) (a:1001/400≤ z) (b:z≤ 5):0≤ pU1 z := …  -- left out, as it's much like another proof
lemma pl37 (z:ℝ) (a:1/200≤ z) (b:z≤ 5):0≤ pU1 z:=(le_total z (1001/400)).elim (pl35 z a) fun h=>pl36 z h b
lemma U1 (z:ℝ) (a:1/200<z) (b:z<5):0≤ 27/25-(1-((yy z-yy z^3/6)^2-1/1000))*pp z-((yy z-yy z^3/6)^2-1/1000)*443/500 := …  -- left out, as it's much like another proof
def pU2 (z:ℝ):ℝ:=([-64, 48, 94, -96, 18]:List ℝ).foldr (fun a r=>a+z*r) 0
lemma pl38 (z:ℝ) (a:1≤ z) (b:z≤ 119/100):0≤ pU2 z := …  -- left out, as it's much like another proof
lemma U2 (z:ℝ) (a:1≤ z) (b:z≤ 119/100):0≤ (8-3*z)^2*(2*z^2-1)-25*z^2:=by
 have :0<15-z:=by linarith
 refine (div_nonneg (pl38 z (by linarith) (by linarith)) (show (0:ℝ)≤ 1 by positivity)).trans (le_of_eq ?_)
 --> ⊢ pU2 z / 1 = (8 - 3 * z) ^ 2 * (2 * z ^ 2 - 1) - 25 * z ^ 2
 generalize e:pU2 z=r
 --> r : ℝ;  e : pU2 z = r  ⊢ r / 1 = (8 - 3 * z) ^ 2 * (2 * z ^ 2 - 1) - 25 * z ^ 2
 try simp only [sg,tt,pp]
 field_simp
 --> ⊢ r = (8 - 3 * z) ^ 2 * (z ^ 2 * 2 - 1) - z ^ 2 * 25
 rw [←e]
 --> ⊢ pU2 z = (8 - 3 * z) ^ 2 * (z ^ 2 * 2 - 1) - z ^ 2 * 25
 simp only [pU2,List.foldr,nn,ww,dd,yy];/-> ⊢ -64 + z * (48 + z * (94 + z * (-96 + z * (18 + z * 0)))) = (8 - 3 * z) ^ 2 * (z ^ 2 * 2 - 1) - z ^ 2 * 25 -/ ring

lemma nd (x:Space) (a):‖x-nu a‖^2=(x 0-a)^2+x 1^2+(x 2-15)^2:=by rw [ns];/-> ⊢ (x.ofLp 0 - (nu a).ofLp 0) ^ 2 + (x.ofLp 1 - (nu a).ofLp 1) ^ 2 + (x.ofLp 2 - (nu a).ofLp 2) ^ 2 = … -/ simp [nu]
lemma ne' (x:Space) (a):‖x-mir (nu a)‖^2=‖x-nu a‖^2+60*x 2:=by rw [nm,nd];simp [nu];/-> ⊢ (x.ofLp 0 - a) ^ 2 + x.ofLp 1 ^ 2 + (x.ofLp 2 + 15) ^ 2 = (x.ofLp 0 - a) ^ 2 + x.ofLp 1 ^ 2 + (x.ofLp 2 - 15) ^ 2 + 60 * x.ofLp 2 -/ ring
lemma low (x:Space) (p:0<x 2) (a):tt (x 2)*G x (nu a)-M x (nu a)≤ sg (x 2)/13:=by
 have s:=L0 _ p
 --> s : 0 ≤ sg (x.ofLp 2)
 by_cases h:x 2=15
 --> h : x.ofLp 2 = 15
 · have:tt (x 2)=0:=by simp [tt,h]
   rw [this];/-> ⊢ 0 * G x (nu a) - M x (nu a) ≤ sg (x.ofLp 2) / 13 -/ linarith [Mp x (nu a)]
 --> h : ¬x.ofLp 2 = 15
 have m:0 < |x 2-15|:=abs_pos.2 (sub_ne_zero.2 h)
 have d:|x 2-15|≤ ‖x-nu a‖:=nz x (nu a)
 have e:x 2+15≤ ‖x-mir (nu a)‖:=mz x (nu a)
 have dp:=m.trans_le d
 --> dp : 0 < ‖x - nu a‖
 have t:tt (x 2)≤ |x 2-15| *(sg (x 2)/13+1/(15+x 2)):=by
  rcases le_total (x 2) 15 with h|h
  --> h : x.ofLp 2 ≤ 15
  · rw [abs_of_nonpos (by linarith)];/-> ⊢ tt (x.ofLp 2) ≤ -(x.ofLp 2 - 15) * (sg (x.ofLp 2) / 13 + 1 / (15 + x.ofLp 2)) -/ linarith [L1 _ p h]
  --> h : 15 ≤ x.ofLp 2
  · rw [abs_of_nonneg (by linarith)];/-> ⊢ tt (x.ofLp 2) ≤ (x.ofLp 2 - 15) * (sg (x.ofLp 2) / 13 + 1 / (15 + x.ofLp 2)) -/ linarith [L2 _ p h]
 have r:|x 2-15|/((15+x 2)*‖x-nu a‖)≤ 1/‖x-mir (nu a)‖:=by
  rw [div_le_div_iff₀ (by positivity) (by linarith)]
  --> ⊢ |x.ofLp 2 - 15| * ‖x - mir (nu a)‖ ≤ 1 * ((15 + x.ofLp 2) * ‖x - nu a‖)
  apply le_of_sq_le_sq _ (by positivity)
  --> ⊢ (|x.ofLp 2 - 15| * ‖x - mir (nu a)‖) ^ 2 ≤ (1 * ((15 + x.ofLp 2) * ‖x - nu a‖)) ^ 2
  have:=mul_le_mul_of_nonneg_left (pow_le_pow_left₀ m.le d 2) p.le
  --> this : x.ofLp 2 * |x.ofLp 2 - 15| ^ 2 ≤ x.ofLp 2 * ‖x - nu a‖ ^ 2
  simp only [mul_pow,ne',sq_abs] at this ⊢;/-> this : x.ofLp 2 * (x.ofLp 2 - 15) ^ 2 ≤ x.ofLp 2 * ‖x - nu a‖ ^ 2  ⊢ (x.ofLp 2 - 15) ^ 2 * (‖x - nu a‖ ^ 2 + 60 * x.ofLp 2) ≤ 1 ^ 2 * ((15 + x.ofLp 2) ^ 2 * ‖x - nu a‖ ^ 2) -/ linarith
 have u:=mul_le_mul_of_nonneg_left ((div_le_one dp).2 d) s
 --> u : sg (x.ofLp 2) * (|x.ofLp 2 - 15| / ‖x - nu a‖) ≤ sg (x.ofLp 2) * 1
 have v:=mul_le_mul_of_nonneg_right t (Gp x (nu a))
 --> v : tt (x.ofLp 2) * G x (nu a) ≤ |x.ofLp 2 - 15| * (sg (x.ofLp 2) / 13 + 1 / (15 + x.ofLp 2)) * G x (nu a)
 simp only [M,G,div_eq_mul_inv,mul_inv] at r u v ⊢;/-> r : |x.ofLp 2 - 15| * ((15 + x.ofLp 2)⁻¹ * ‖x - nu a‖⁻¹) ≤ 1 * ‖x - mir (nu a)‖⁻¹;  u : sg (x.ofLp 2) * (|x.ofLp 2 - 15| * ‖x - nu a‖⁻¹) ≤ sg (x.ofLp 2) * 1;  v : tt (x.ofLp 2) * (1 * ‖x - nu a‖⁻¹) ≤ |x.ofLp 2 - 15| * (sg (x.ofLp 2) * 13⁻¹ + 1 * (15 + x.ofLp 2)⁻¹) * (1 * ‖x - nu a‖⁻¹)  ⊢ tt (x.ofLp 2) * (1 * ‖x - nu a‖⁻¹) - 1 * ‖x - mir (nu a)‖⁻¹ ≤ sg (x.ofLp 2) * 13⁻¹ -/ linarith
lemma ptl (R x) (h:Box R x) (p:∀i,0<x i 2) (n:∀i j,j≠i→x i≠x j):
 (∑S,CL.w S x*V 0 (Q R S x))+∑i,(CL.e (x i 2)-CL.c false (x i 2)^2*H 1 false (x i 2))≤ V 1 x+5.841:=by
 refine (point CL 0 1 0.23331 (.inl rfl) R x h (fun i=>(CL.p (x i)^2/x i 2+(1-CL.p (x i))^2/x i 2/10000)/4+1/2000000) (fun i j e=>?_) fun i=>?_).trans (by linarith [cc.2])
 --> i j : Fin 13;  e : j ≠ i
 --> ⊢ BB CL 0 (x i) (x j) ≤ G (x i) (x j) - 1 * M (x i) (x j) + ((CL.p (x i) ^ 2 / (x i).ofLp 2 + (1 - CL.p (x i)) ^ 2 / (x i).ofLp 2 / 10000) / 4 + 1 / 2000000 + ((CL.p (x j) ^ 2 / (x j).ofLp 2 + (1 - CL.p (x j)) ^ 2 / (x j).ofLp 2 / 10000) / 4 + 1 / 2000000))
 · have a:=p i;have b:=p j
   --> a : 0 < (x i).ofLp 2;  b : 0 < (x j).ofLp 2
   have m:M (x i) (x j)≤ G (x i) (x j):=one_div_le_one_div_of_le (norm_pos_iff.2 (sub_ne_zero.2 (n i j e))) (le_of_sq_le_sq (by rw [nm,ns];nlinarith [mul_pos a b]) (norm_nonneg _))
   have k (s t:ℝ) (_:0≤ s) (_:0≤ t):s*t*M (x i) (x j)≤ (s^2/x i 2+t^2/x j 2)/4:=by
    grw [Ml (add_pos a b) le_rfl];field_simp
    --> ⊢ s * t * (x i).ofLp 2 * (x j).ofLp 2 * 4 ≤ ((x i).ofLp 2 + (x j).ofLp 2) * (s ^ 2 * (x j).ofLp 2 + t ^ 2 * (x i).ofLp 2)
    nlinarith [sq_nonneg (s*x j 2-t*x i 2),mul_nonneg (mul_pos a b).le (sq_nonneg (s-t))]
   obtain ⟨s,t⟩:=CL.b (x i);obtain ⟨u,v⟩:=CL.b (x j)
   --> s : 0 ≤ CL.p (x i);  t : 0 ≤ 1 - CL.p (x i);  u : 0 ≤ CL.p (x j);  v : 0 ≤ 1 - CL.p (x j)
   have m:=sub_nonneg.2 m
   --> m : 0 ≤ G (x i) (x j) - M (x i) (x j)
   unfold BB
   --> ⊢ CL.p (x i) * CL.p (x j) * (G (x i) (x j) - 0 * M (x i) (x j)) + (1 - CL.p (x i)) * (1 - CL.p (x j)) * (G (x i) (x j) / 10000) + 1 / 1000000 ≤ …
   linarith [k _ _ s u,k _ _ t v,mul_nonneg m (mul_nonneg s v),mul_nonneg m (mul_nonneg t u),mul_nonneg m (mul_nonneg t v)]
 --> i : Fin 13
 --> ⊢ CL.p (x i) * A 0 (x i) + (CL.e ((x i).ofLp 2) - (1 - CL.p (x i)) * H 1 false ((x i).ofLp 2)) + 12 * ((CL.p (x i) ^ 2 / (x i).ofLp 2 + (1 - CL.p (x i)) ^ 2 / (x i).ofLp 2 / 10000) / 4 + 1 / 2000000) ≤ A 1 (x i) + 0.23331
 have t:CL.p (x i)=1-tt (x i 2):=eq_sub_of_add_eq (CL.n _)
 have l:=low _ (p i)
 --> l : ∀ (a : ℝ), tt ((x i).ofLp 2) * G (x i) (nu a) - M (x i) (nu a) ≤ sg ((x i).ofLp 2) / 13
 have m:M (x i) (x i)≤ 1/(2*x i 2):=Ml (by linarith [p i]) (by linarith)
 have t0:0≤ tt (x i 2):=sq_nonneg _
 simp only [t,cle,A,av,H,Bool.false_eq_true,if_false,sg,div_eq_mul_inv,mul_inv] at l m ⊢
 --> l : ∀ (a : ℝ), … ≤ (2333 * 10000⁻¹ - 3 * (1 - tt ((x i).ofLp 2)) ^ 2 * ((x i).ofLp 2)⁻¹ - (1 - tt ((x i).ofLp 2)) * (4⁻¹ * ((x i).ofLp 2)⁻¹) - 63 * 2000⁻¹ * tt ((x i).ofLp 2) - 2 * ww ((x i).ofLp 2) ^ 2 * (nn ((x i).ofLp 2) ^ 2)⁻¹) * 13⁻¹
 --> m : M (x i) (x i) ≤ 1 * (2⁻¹ * ((x i).ofLp 2)⁻¹)  ⊢ (long)
 have u:=mul_nonneg t0 (inv_pos.2 (p i)).le
 --> u : 0 ≤ tt ((x i).ofLp 2) * ((x i).ofLp 2)⁻¹  ⊢ (long)
 have v:=mul_nonneg u (CL.b (x i)).1
 --> v : 0 ≤ tt ((x i).ofLp 2) * ((x i).ofLp 2)⁻¹ * CL.p (x i)  ⊢ (long)
 rw [t] at v
 --> v : 0 ≤ tt ((x i).ofLp 2) * ((x i).ofLp 2)⁻¹ * (1 - tt ((x i).ofLp 2))  ⊢ (long)
 linarith [l 1.533,l (-1.27),l 4.026]
lemma cu:∃C:Cut,(∀z≤ 0,C.c true z=0)∧(∀z,5≤ z→C.c true z=1)∧(∀z,C.e z≤ 0.0496)∧∀z,1/200<z→z<5→(yy z-yy z^3/6)^2-1/1000≤ C.c true z^2:=by
 let b:ContDiffBump (2.5:ℝ):=⟨2.499,2.5,by norm_num,by norm_num⟩
 have ii (u v):IntervalIntegrable b volume u v:=b.continuous.intervalIntegrable u v
 let F:=fun z=>∫t in (0:ℝ)..z,b t
 have d (z):HasDerivAt F (b z) z:=(b.continuous.integral_hasStrictDerivAt 0 z).hasDerivAt
 have df:Differentiable ℝ F:=fun z=>(d z).differentiableAt
 have de:deriv F=b:=funext fun z=>(d z).deriv
 have sm:ContDiff ℝ (⊤:ℕ∞) F:=contDiff_infty_iff_deriv.2 ⟨df,de ▸ b.contDiff⟩
 have mo:Monotone F:=monotone_of_deriv_nonneg df fun z=>de ▸ b.nonneg
 have f0:F 0=0:=by simp [F]
 have co (u v c:ℝ) (h:u≤ v) (e:∀t,u≤ t→t≤ v→b t=c):F v-F u=(v-u)*c:=by
  rw [intervalIntegral.integral_interval_sub_left (ii _ _) (ii _ _),intervalIntegral.integral_congr (g:=fun _=>c) fun t m=>by rw [Set.uIcc_of_le h] at m;exact e t m.1 m.2];/-> ⊢ ∫ (x : ℝ) in u..v, c = (v - u) * c -/ simp
 have bz (t:ℝ) (h:t≤ 0∨5≤ t):b t=0:=b.zero_of_le_dist (by change 2.5≤ |t-2.5|;/-> t : ℝ;  h : t ≤ 0 ∨ 5 ≤ t -/ rcases h with h|h <;> linarith [le_abs_self (t-2.5),neg_abs_le (t-2.5)])
 have lo (z:ℝ) (h:0.001≤ z) (k:z≤ 4.999):z-0.001≤ F z:=by
  have:=co _ z 1 h fun t _ _=>b.one_of_mem_closedBall (by change |t-2.5|≤ 2.499;rw [abs_le];/-> t : ℝ;  x✝¹ : 1e-3 ≤ t;  x✝ : t ≤ z  ⊢ -2.499 ≤ t - 2.5 ∧ t - 2.5 ≤ 2.499 -/ constructor <;> linarith)
  --> this : F z - F 1e-3 = (z - 1e-3) * 1
  linarith [@mo 0 0.001 (by norm_num)]
 have l:4.998≤ F 5:=by linarith [lo 4.999 (by norm_num) le_rfl,@mo 4.999 5 (by norm_num)]
 have u:=image_sub_le_mul_sub_of_deriv_le df (C:=1) (fun z=>de ▸ b.le_one) (x:=0) (y:=5) (by norm_num)
 --> u : F 5 - F 0 ≤ 1 * (5 - 0)
 obtain ⟨k,e⟩:∃k,k*F 5=Real.pi/2:=⟨_,div_mul_cancel₀ _ (by linarith)⟩
 have k1:0.314≤ k:=by nlinarith [Real.pi_gt_d2]
 have k2:k≤ 0.3144:=by nlinarith [Real.pi_lt_d4]
 refine ⟨⟨fun c z=>bif c then Real.sin (k*F z) else Real.cos (k*F z),fun c=>by cases c <;> simp only [cond] <;> fun_prop,fun z=>by simp⟩,?_,?_,?_,?_⟩ <;> simp only [Cut.e,cond]
 --> ⊢ ∀ z ≤ 0, Real.sin (k * F z) = 0
 · intro z h
   --> z : ℝ;  h : z ≤ 0
   have:F z=0:=by linarith [co z 0 0 h fun t _ h=>bz t (.inl h)]
   simp [this]
 --> ⊢ ∀ (z : ℝ), 5 ≤ z → Real.sin (k * F z) = 1
 · intro z h
   --> z : ℝ;  h : 5 ≤ z
   have:F z=F 5:=by linarith [co 5 z 0 h fun t h _=>bz t (.inr h)]
   simp [this,e]
 --> ⊢ ∀ (z : ℝ), (deriv (fun z => Real.sin (k * F z)) z ^ 2 + deriv (fun z => Real.cos (k * F z)) z ^ 2) / 2 ≤ 496e-4
 · intro z
   --> z : ℝ
   rw [((d z).const_mul k).sin.deriv,((d z).const_mul k).cos.deriv]
   --> ⊢ ((Real.cos (k * F z) * (k * ↑b z)) ^ 2 + (-Real.sin (k * F z) * (k * ↑b z)) ^ 2) / 2 ≤ 496e-4
   have p:0≤ b z:=b.nonneg
   have q:b z≤ 1:=b.le_one
   have:(k*b z)^2≤ (0.3144*1)^2:=by gcongr
   simp only [mul_pow,neg_sq,Real.cos_sq'] at this ⊢;/-> this : k ^ 2 * ↑b z ^ 2 ≤ 0.3144 ^ 2 * 1 ^ 2  ⊢ ((1 - Real.sin (k * F z) ^ 2) * (k ^ 2 * ↑b z ^ 2) + Real.sin (k * F z) ^ 2 * (k ^ 2 * ↑b z ^ 2)) / 2 ≤ 496e-4 -/ linarith
 --> ⊢ ∀ (z : ℝ), 1 / 200 < z → z < 5 → (yy z - yy z ^ 3 / 6) ^ 2 - 1 / 1000 ≤ Real.sin (k * F z) ^ 2
 intro z p q
 --> z : ℝ;  p : 1 / 200 < z;  q : z < 5
 have y0:0<yy z:=by unfold yy;/-> ⊢ 0 < 157 / 500 * (z - 1 / 200) -/ linarith
 have y1:yy z≤ 2:=by unfold yy;/-> ⊢ 157 / 500 * (z - 1 / 200) ≤ 2 -/ linarith
 have a:z-1/200≤ F z:=by linarith [lo (z-0.001) (by linarith) (by linarith),@mo (z-0.001) z (by linarith)]
 have s:Real.sin (yy z)≤ Real.sin (k*F z):=Real.sin_le_sin_of_le_of_le_pi_div_two (by linarith [Real.pi_pos]) (by rw [←e];exact mul_le_mul_of_nonneg_left (mo q.le) (by linarith)) (mul_le_mul (by linarith) a (by linarith) (by linarith))
 have:=pow_le_pow_left₀ (show 0≤ yy z-yy z^3/6 by nlinarith only [y0,y1,mul_pos y0 y0]) ((Real.sin_gt_sub_cube y0).le.trans s) 2
 --> this : (yy z - yy z ^ 3 / 6) ^ 2 ≤ Real.sin (k * F z) ^ 2
 linarith
def rho (x:Space) (a:ℝ):=√((x 0-a)^2+x 1^2+x 2^2+225)
lemma r2 (x a):rho x a^2=(x 0-a)^2+x 1^2+x 2^2+225:=Real.sq_sqrt (by positivity)
lemma r15 (x a):15≤ rho x a:=Real.le_sqrt_of_sq_le (by nlinarith [sq_nonneg (x 0-a)])
lemma ch (x y:Space) (n:x≠y) (a):1/rho x a+1/rho y a-1/15≤ G x y:=by
 have p:=r15 x a;have q:=r15 y a
 --> p : 15 ≤ rho x a;  q : 15 ≤ rho y a
 have:15*‖x-y‖≤ rho x a*rho y a:=by
  apply le_of_sq_le_sq _ (by positivity)
  --> ⊢ (15 * ‖x - y‖) ^ 2 ≤ (rho x a * rho y a) ^ 2
  simp only [mul_pow,ns,r2]
  --> ⊢ 15 ^ 2 * ((x.ofLp 0 - y.ofLp 0) ^ 2 + (x.ofLp 1 - y.ofLp 1) ^ 2 + (x.ofLp 2 - y.ofLp 2) ^ 2) ≤ ((x.ofLp 0 - a) ^ 2 + x.ofLp 1 ^ 2 + x.ofLp 2 ^ 2 + 225) * ((y.ofLp 0 - a) ^ 2 + y.ofLp 1 ^ 2 + y.ofLp 2 ^ 2 + 225)
  linarith [sq_nonneg (225+(x 0-a)*(y 0-a)+x 1*y 1+x 2*y 2),sq_nonneg ((x 0-a)*y 1-x 1*(y 0-a)),sq_nonneg ((x 0-a)*y 2-x 2*(y 0-a)),sq_nonneg (x 1*y 2-x 2*y 1)]
 refine le_trans ?_ (one_div_le_one_div_of_le (norm_pos_iff.2 (sub_ne_zero.2 n)) (show _≤ rho x a*rho y a/15 by linarith))
 --> ⊢ 1 / rho x a + 1 / rho y a - 1 / 15 ≤ 1 / (rho x a * rho y a / 15)
 field_simp;/-> ⊢ (rho y a + rho x a) * 15 - rho x a * rho y a ≤ 15 ^ 2 -/ nlinarith
lemma up (x:Space) (a s:ℝ) (z0:0<x 2) (z5:x 2<5) (s0:0≤ s) (s1:0≤ 1-s) (h:1/200<x 2→(yy (x 2)-yy (x 2)^3/6)^2-1/1000≤ s):(1-s)*G x (nu a)+s*M x (nu a)≤ 1.08*(1/rho x a):=by
 have r:=r15 x a
 --> r : 15 ≤ rho x a
 have d:0<‖x-nu a‖:=by have:|x 2-15|≤ _:=nz x (nu a);/-> this : |x.ofLp 2 - 15| ≤ ‖x - nu a‖ -/ linarith [(abs_le.1 this).1]
 have e:0<‖x-mir (nu a)‖:=by have:x 2+15≤ _:=mz x (nu a);/-> this : x.ofLp 2 + 15 ≤ ‖x - mir (nu a)‖ -/ linarith
 have z:0<15-x 2:=by linarith
 have p1:1≤ rho x a/‖x-nu a‖:=(one_le_div d).2 (le_of_sq_le_sq (by rw [nd,r2];linarith) (by positivity))
 have P1:1≤ pp (x 2):=(one_le_div z).2 (by nlinarith)
 have pP:rho x a/‖x-nu a‖≤ pp (x 2):=by
  rw [div_le_iff₀ d];apply le_of_sq_le_sq _ (by positivity)
  --> ⊢ rho x a ^ 2 ≤ (pp (x.ofLp 2) * ‖x - nu a‖) ^ 2
  have:(pp (x 2)*(15-x 2))^2=(15+x 2^2/30)^2:=by rw [pp,div_mul_cancel₀ _ z.ne']
  rw [mul_pow,nd,r2]
  --> ⊢ (x.ofLp 0 - a) ^ 2 + x.ofLp 1 ^ 2 + x.ofLp 2 ^ 2 + 225 ≤ pp (x.ofLp 2) ^ 2 * ((x.ofLp 0 - a) ^ 2 + x.ofLp 1 ^ 2 + (x.ofLp 2 - 15) ^ 2)
  linarith [sq_nonneg (x 2^2),mul_le_mul_of_nonneg_right (one_le_pow₀ (n:=2) P1) (show 0≤ (x 0-a)^2+x 1^2 by positivity)]
 have rel:(rho x a/‖x-mir (nu a)‖)^2*(2*(rho x a/‖x-nu a‖)^2-1)=(rho x a/‖x-nu a‖)^2:=by
  field_simp;rw [ne',nd,r2];/-> ⊢ ((x.ofLp 0 - a) ^ 2 + x.ofLp 1 ^ 2 + x.ofLp 2 ^ 2 + 225) * 2 - ((x.ofLp 0 - a) ^ 2 + x.ofLp 1 ^ 2 + (x.ofLp 2 - 15) ^ 2) = (x.ofLp 0 - a) ^ 2 + x.ofLp 1 ^ 2 + (x.ofLp 2 - 15) ^ 2 + 60 * x.ofLp 2 -/ ring
 have K:(1-s)*pp (x 2)+s*(1.6-0.6*pp (x 2))≤ 1.08∧(1-s)*pp (x 2)+s*0.886≤ 1.08:=by
  by_cases k:1/200<x 2
  --> k : 1 / 200 < x.ofLp 2
  · have h:=h k
    --> h : (yy (x.ofLp 2) - yy (x.ofLp 2) ^ 3 / 6) ^ 2 - 1 / 1000 ≤ s
    have a:=U0 _ k z5;have b:=U1 _ k z5
    --> r : 15 ≤ rho x a✝;  d : 0 < ‖x - nu a✝‖;  e : 0 < ‖x - mir (nu a✝)‖;  p1 : 1 ≤ rho x a✝ / ‖x - nu a✝‖
    --> pP : rho x a✝ / ‖x - nu a✝‖ ≤ pp (x.ofLp 2)
    --> rel : (rho x a✝ / ‖x - mir (nu a✝)‖) ^ 2 * (2 * (rho x a✝ / ‖x - nu a✝‖) ^ 2 - 1) = (rho x a✝ / ‖x - nu a✝‖) ^ 2
    --> a : 0 ≤ 27 / 25 - (1 - ((yy (x.ofLp 2) - yy (x.ofLp 2) ^ 3 / 6) ^ 2 - 1 / 1000)) * pp (x.ofLp 2) - ((yy (x.ofLp 2) - yy (x.ofLp 2) ^ 3 / 6) ^ 2 - 1 / 1000) * (8 - 3 * pp (x.ofLp 2)) / 5
    --> b : 0 ≤ 27 / 25 - (1 - ((yy (x.ofLp 2) - yy (x.ofLp 2) ^ 3 / 6) ^ 2 - 1 / 1000)) * pp (x.ofLp 2) - ((yy (x.ofLp 2) - yy (x.ofLp 2) ^ 3 / 6) ^ 2 - 1 / 1000) * 443 / 500
    generalize (yy (x 2)-yy (x 2)^3/6)^2-1/1000=t at *
    --> t : ℝ;  h✝ : 1 / 200 < x.ofLp 2 → t ≤ s;  h : t ≤ s
    --> a : 0 ≤ 27 / 25 - (1 - t) * pp (x.ofLp 2) - t * (8 - 3 * pp (x.ofLp 2)) / 5
    --> b : 0 ≤ 27 / 25 - (1 - t) * pp (x.ofLp 2) - t * 443 / 500
    constructor <;> nlinarith only [a,b,h,P1]
  --> k : ¬1 / 200 < x.ofLp 2
  have:pp (x 2)≤ 1.08:=by rw [pp,div_le_iff₀ z];/-> ⊢ 15 + x.ofLp 2 ^ 2 / 30 ≤ 1.08 * (15 - x.ofLp 2) -/ nlinarith only [k,z0]
  constructor <;> nlinarith only [this,s0,P1]
 suffices (1-s)*(rho x a/‖x-nu a‖)+s*(rho x a/‖x-mir (nu a)‖)≤ 1.08 by
  --> this : (1 - s) * (rho x a / ‖x - nu a‖) + s * (rho x a / ‖x - mir (nu a)‖) ≤ 1.08
  rw [mul_one_div,le_div_iff₀ (by positivity)];refine le_trans (le_of_eq ?_) this;unfold M G;/-> ⊢ ((1 - s) * (1 / ‖x - nu a‖) + s * (1 / ‖x - mir (nu a)‖)) * rho x a = (1 - s) * (rho x a / ‖x - nu a‖) + s * (rho x a / ‖x - mir (nu a)‖) -/ ring
 generalize rho x a/‖x-nu a‖=p at *
 --> p : ℝ;  p1 : 1 ≤ p;  pP : p ≤ pp (x.ofLp 2)
 --> rel : (rho x a / ‖x - mir (nu a)‖) ^ 2 * (2 * p ^ 2 - 1) = p ^ 2
 --> ⊢ (1 - s) * p + s * (rho x a / ‖x - mir (nu a)‖) ≤ 1.08
 generalize rho x a/‖x-mir (nu a)‖=q at *
 --> q : ℝ;  rel : q ^ 2 * (2 * p ^ 2 - 1) = p ^ 2  ⊢ (1 - s) * p + s * q ≤ 1.08
 have qb (b:ℝ) (b0:0≤ b) (h:p^2≤ b^2*(2*p^2-1)):q≤ b:=le_of_sq_le_sq (le_of_mul_le_mul_right (rel.le.trans h) (by nlinarith only [p1])) b0
 rcases le_total p (119/100) with k|k
 --> k : p ≤ 119 / 100
 · grw [qb (1.6-0.6*p) (by linarith) (by linarith [U2 p p1 k])]
   --> ⊢ (1 - s) * p + s * (1.6 - 0.6 * p) ≤ 1.08
   rcases le_total s 0.625 with l|l
   --> l : s ≤ 0.625
   · nlinarith only [K.1,l,pP]
   --> l : 0.625 ≤ s
   · nlinarith only [l,p1]
 --> k : 119 / 100 ≤ p
 grw [qb 0.886 (by norm_num) (by nlinarith only [k]),pP];/-> ⊢ (1 - s) * pp (x.ofLp 2) + s * 0.886 ≤ 1.08 -/ exact K.2
lemma ptu:∃C:Cut,(∀z≤ 0,C.c true z=0)∧∀R x,Box R x→(∀i j,j≠i→x i≠x j)→
 (∑S,C.w S x*V 1 (Q R S x))+∑i,(C.e (x i 2)-C.c false (x i 2)^2*H 0 false (x i 2))≤ V 0 x+4.807:=by
 obtain ⟨C,c0,c5,ce,cs⟩:=cu
 --> C : Cut;  c0 : ∀ z ≤ 0, C.c true z = 0;  c5 : ∀ (z : ℝ), 5 ≤ z → C.c true z = 1
 --> ce : ∀ (z : ℝ), C.e z ≤ 496e-4
 --> cs : ∀ (z : ℝ), 1 / 200 < z → z < 5 → (yy z - yy z ^ 3 / 6) ^ 2 - 1 / 1000 ≤ C.c true z ^ 2
 refine ⟨C,c0,fun R x h n=>?_⟩
 --> R : ℝ;  x : X;  h : Box R x;  n : ∀ (i j : Fin 13), j ≠ i → x i ≠ x j
 have p0 (y:Space) (h:y 2≤ 0):C.p y=0:=by simp [Cut.p,c0 _ h]
 let g:=fun i=>av (fun a=>1/rho (x i) a)/13-1/30
 have gl (i):g i≤ 1/30:=by
  have r (a):=one_div_le_one_div_of_le (by norm_num) (r15 (x i) a)
  --> r : ∀ (a : ℝ), 1 / rho (x i) a ≤ 1 / 15
  simp only [g,av];/-> ⊢ (4 * (1 / rho (x i) 1.533) + 8 * (1 / rho (x i) (-1.27)) + 1 / rho (x i) 4.026) / 13 - 1 / 30 ≤ 1 / 30 -/ linarith [r 1.533,r (-1.27),r 4.026]
 refine (point C 1 0 0.5857 (.inr rfl) R x h (fun i=>0.000004-g i) (fun i j e=>?_) fun i=>?_).trans (by linarith [cc.1])
 --> i j : Fin 13;  e : j ≠ i
 --> ⊢ BB C 1 (x i) (x j) ≤ G (x i) (x j) - 0 * M (x i) (x j) + (4e-6 - g i + (4e-6 - g j))
 · have k (y) (n:x i≠y) (e:∀a,rho y a=rho (x j) a):0≤ G (x i) y-(g i+g j):=by
    have r:=ch _ _ n
    --> r : ∀ (a : ℝ), 1 / rho (x i) a + 1 / rho y a - 1 / 15 ≤ G (x i) y
    simp only [g,av,e] at r ⊢;/-> r : ∀ (a : ℝ), 1 / rho (x i) a + 1 / rho (x j) a - 1 / 15 ≤ G (x i) y  ⊢ 0 ≤ G (x i) y - ((4 * (1 / rho (x i) 1.533) + 8 * (1 / rho (x i) (-1.27)) + 1 / rho (x i) 4.026) / 13 - 1 / 30 + ((4 * (1 / rho (x j) 1.533) + 8 * (1 / rho (x j) (-1.27)) + 1 / rho (x j) 4.026) / 13 - 1 / 30)) -/ linarith [r 1.533,r (-1.27),r 4.026]
   obtain ⟨s,t⟩:=C.b (x i);obtain ⟨u,v⟩:=C.b (x j)
   --> s : 0 ≤ C.p (x i);  t : 0 ≤ 1 - C.p (x i);  u : 0 ≤ C.p (x j);  v : 0 ≤ 1 - C.p (x j)
   have m:=k _ (n i j e) fun _=>rfl
   --> m : 0 ≤ G (x i) (x j) - (g i + g j)
   have o:0≤ C.p (x i)*C.p (x j)*(M (x i) (x j)-(g i+g j)):=by
    by_cases e:x i=mir (x j)
    --> e : x i = mir (x j)
    · have:x i 2= -x j 2:=by simp [e,mir]
      rcases le_total (x i 2) 0 with l|l
      --> l : (x i).ofLp 2 ≤ 0
      · simp [p0 _ l]
      --> l : 0 ≤ (x i).ofLp 2
      · simp [p0 (x j) (by linarith)]
    --> e : ¬x i = mir (x j)
    exact mul_nonneg (mul_nonneg s u) (k _ e fun a=>by simp [rho,mir])
   unfold BB
   --> ⊢ C.p (x i) * C.p (x j) * (G (x i) (x j) - 1 * M (x i) (x j)) + (1 - C.p (x i)) * (1 - C.p (x j)) * (G (x i) (x j) / 10000) + 1 / 1000000 ≤ …
   linarith [mul_nonneg m (mul_nonneg s v),mul_nonneg m (mul_nonneg t u),mul_nonneg m (mul_nonneg t v),mul_le_mul_of_nonneg_left (add_le_add (gl i) (gl j)) (mul_nonneg t v),mul_nonneg s v]
 --> i : Fin 13
 --> ⊢ C.p (x i) * A 1 (x i) + (C.e ((x i).ofLp 2) - (1 - C.p (x i)) * H 0 false ((x i).ofLp 2)) + 12 * (4e-6 - g i) ≤ A 0 (x i) + 0.5857
 have l:=gl i
 --> l : g i ≤ 1 / 30
 simp only [g] at l ⊢
 --> l : (av fun a => 1 / rho (x i) a) / 13 - 1 / 30 ≤ 1 / 30
 --> ⊢ … + 12 * (4e-6 - ((av fun a => 1 / rho (x i) a) / 13 - 1 / 30)) ≤ A 0 (x i) + 0.5857
 generalize x i=y at l ⊢
 --> y : Space;  l : (av fun a => 1 / rho y a) / 13 - 1 / 30 ≤ 1 / 30
 --> ⊢ C.p y * A 1 y + (C.e (y.ofLp 2) - (1 - C.p y) * H 0 false (y.ofLp 2)) + 12 * (4e-6 - ((av fun a => 1 / rho y a) / 13 - 1 / 30)) ≤ A 0 y + 0.5857
 have r (a):(1-C.p y)*G y (nu a)+C.p y*M y (nu a)≤ 1.08*(1/rho y a):=by
  have rp:0<rho y a:=by linarith [r15 y a]
  have k (w) (h:rho y a^2≤ ‖y-w‖^2):G y w≤ 1.08*(1/rho y a):=(one_div_le_one_div_of_le rp (le_of_sq_le_sq h (norm_nonneg _))).trans (by linarith [one_div_pos.2 rp])
  rcases le_or_gt (y 2) 0 with z|z
  --> z : y.ofLp 2 ≤ 0
  · simpa [p0 y z] using k (nu a) (by rw [r2,nd];/-> ⊢ (y.ofLp 0 - a) ^ 2 + y.ofLp 1 ^ 2 + y.ofLp 2 ^ 2 + 225 ≤ (y.ofLp 0 - a) ^ 2 + y.ofLp 1 ^ 2 + (y.ofLp 2 - 15) ^ 2 -/ linarith)
  --> z : 0 < y.ofLp 2
  rcases le_or_gt 5 (y 2) with w|w
  --> w : 5 ≤ y.ofLp 2
  · simpa [Cut.p,c5 _ w,M] using k (mir (nu a)) (by rw [r2,ne',nd];/-> ⊢ (y.ofLp 0 - a) ^ 2 + y.ofLp 1 ^ 2 + y.ofLp 2 ^ 2 + 225 ≤ (y.ofLp 0 - a) ^ 2 + y.ofLp 1 ^ 2 + (y.ofLp 2 - 15) ^ 2 + 60 * y.ofLp 2 -/ linarith)
  --> w : y.ofLp 2 < 5
  exact up y a _ z w (C.b y).1 (C.b y).2 fun h=>cs _ h w
 simp only [A,av,H,zero_mul,ite_self] at l ⊢
 --> l : (4 * (1 / rho y 1.533) + 8 * (1 / rho y (-1.27)) + 1 / rho y 4.026) / 13 - 1 / 30 ≤ 1 / 30
 --> ⊢ C.p y * (1 * (4 * M y (nu 1.533) + 8 * M y (nu (-1.27)) + M y (nu 4.026) - M y y / 2) - (4 * G y (nu 1.533) + 8 * G y (nu (-1.27)) + G y (nu 4.026))) + (C.e (y.ofLp 2) - (1 - C.p y) * 0) + 12 * (4e-6 - ((4 * (1 / rho y 1.533) + 8 * (1 / rho y (-1.27)) + 1 / rho y 4.026) / 13 - 1 / 30)) ≤ 0 - (4 * G y (nu 1.533) + 8 * G y (nu (-1.27)) + G y (nu 4.026)) + 0.5857
 linarith [r 1.533,r (-1.27),r 4.026,ce (y 2),mul_nonneg (C.b y).1 (Mp y y)]
lemma infs (A B:Set ℝ) (c d:ℝ) (p:0≤ c) (h:∀a∈A,∃b∈B,b≤ a+c) (k:∀b∈B,∃a∈A,a≤ b+d):sInf B≤ sInf A+c:=by
 rcases B.eq_empty_or_nonempty with rfl|⟨b,m⟩
 --> h : ∀ a ∈ A, ∃ b ∈ ∅, b ≤ a + c;  k : ∀ b ∈ ∅, ∃ a ∈ A, a ≤ b + d  ⊢ sInf ∅ ≤ sInf A + c
 · have:A=∅:=Set.eq_empty_of_forall_notMem (by simpa using h)
   simpa [this]
 --> b : ℝ;  m : b ∈ B
 by_cases l:BddBelow B
 --> l : BddBelow B
 · obtain ⟨a,n,_⟩:=k b m
   --> a : ℝ;  n : a ∈ A;  right✝ : a ≤ b + d
   have:sInf B-c≤ sInf A:=le_csInf ⟨a,n⟩ fun a n=>by obtain ⟨b,m,e⟩:=h a n;/-> m✝ : b✝ ∈ B;  n✝ : a✝ ∈ A;  right✝ : a✝ ≤ b✝ + d;  e : b ≤ a + c  ⊢ sInf B - c ≤ a -/ linarith [csInf_le l m]
   linarith
 --> l : ¬BddBelow B
 have:¬BddBelow A:=fun ⟨t,u⟩=>l ⟨t-d,fun b m=>by obtain ⟨a,n,e⟩:=k b m;/-> m✝ : b✝ ∈ B;  x✝ : BddBelow A;  t : ℝ;  u : t ∈ lowerBounds A;  a : ℝ;  n : a ∈ A;  e : a ≤ b + d  ⊢ t - d ≤ b -/ linarith [u n]⟩
 simpa [Real.sInf_of_not_bddBelow l,Real.sInf_of_not_bddBelow this]
theorem main : Facts → Claim (-5.841) ∧ ¬Claim (4.8071) := by
 intro _
 --> a✝ : Facts
 let F:=molecule 13 7 nuclei
 let S:=aboveSurface 1 13 7 nuclei
 have en (T:Particles 13) (m:T.mass=fun _=>1) (f):T.energy f=En T.potential f:=by simp only [Particles.energy,En,kinetic,kin,D,ev,m,mul_one]
 have e0 (f):F.energy f=En (V 0) f:=by rw [en F rfl,v0]
 have e1 (f):S.energy f=En (V 1) f:=by rw [en S rfl,v1]
 have a:∀a∈S.energy ''{f|S.IsState f},∃b∈F.energy ''{f|F.IsState f},b≤ a+5.841:=by
  rintro _ ⟨f,⟨s,k,⟨p,w⟩,n⟩,rfl⟩
  --> f : (Fin 13 → Space) → ℝ;  s : ContDiff ℝ (↑⊤) f;  k : HasCompactSupport f
  --> n : ∫ (x : Fin 13 → Space), f x ^ 2 = 1
  --> p : ((molecule 13 7 nuclei).perturb fun x => 1 * imageEnergy nuclei x).Allowed f
  --> w : ∀ (x : Fin 13 → Space), f x ≠ 0 → ∀ (i : Fin 13), x i ∈ {r | 0 < r.ofLp 2}
  --> ⊢ ∃ b ∈ F.energy '' {f | F.IsState f}, b ≤ S.energy f + 5.841
  obtain ⟨g,a,b,_,d,e⟩:=core ⟨s,k⟩ p n CL (V 1) (V 0) False False.elim (fun g h _=>i0 h) (i1 ⟨s,k⟩ w) 1 5.841 (.inr ⟨rfl,w⟩) fun R x b e n=>ptl R x b (w x e) n
  --> g : X → ℝ;  a : Sm g;  b : Pauli 7 g;  left✝ : False → Wall g;  d : ∫ (x : X), g x ^ 2 = 1
  --> e : En (V 0) g ≤ En (V 1) f + 5.841
  exact ⟨_,⟨g,⟨a.s,a.k,b,d⟩,rfl⟩,by rwa [e0,e1]⟩
 have b:∀a∈F.energy ''{f|F.IsState f},∃b∈S.energy ''{f|S.IsState f},b≤ a+4.807:=by
  rintro _ ⟨f,⟨s,k,p,n⟩,rfl⟩
  --> f : (Fin 13 → Space) → ℝ;  s : ContDiff ℝ (↑⊤) f;  k : HasCompactSupport f;  p : F.Allowed f
  --> n : ∫ (x : Fin 13 → Space), f x ^ 2 = 1
  --> ⊢ ∃ b ∈ S.energy '' {f | S.IsState f}, b ≤ F.energy f + 4.807
  obtain ⟨C,c,t⟩:=ptu
  --> C : Cut;  c : ∀ z ≤ 0, C.c true z = 0
  --> t : ∀ (R : ℝ) (x : X), Box R x → (∀ (i j : Fin 13), j ≠ i → x i ≠ x j) → ∑ S, C.w S x * V 1 (Q R S x) + ∑ i, (C.e ((x i).ofLp 2) - C.c false ((x i).ofLp 2) ^ 2 * H 0 false ((x i).ofLp 2)) ≤ V 0 x + 4.807
  obtain ⟨g,a,b,w,d,e⟩:=core ⟨s,k⟩ p n C (V 0) (V 1) True (fun _=>c) (fun g h w=>i1 h (w trivial)) (i0 ⟨s,k⟩) 0 4.807 (.inl rfl) fun R x b _ n=>t R x b n
  --> g : X → ℝ;  a : Sm g;  b : Pauli 7 g;  w : True → Wall g;  d : ∫ (x : X), g x ^ 2 = 1
  --> e : En (V 1) g ≤ En (V 0) f + 4.807
  exact ⟨_,⟨g,⟨a.s,a.k,⟨b,w trivial⟩,d⟩,rfl⟩,by rwa [e0,e1]⟩
 have l:F.groundEnergy≤ S.groundEnergy+5.841:=infs _ _ _ _ (by norm_num) a b
 have u:S.groundEnergy≤ F.groundEnergy+4.807:=infs _ _ _ _ (by norm_num) b a
 have q:quantity=S.groundEnergy-F.groundEnergy:=rfl
 unfold Claim
 --> ⊢ -5.841 ≤ quantity ∧ ¬4.8071 ≤ quantity
 exact ⟨by linarith,by linarith⟩
```
